# Edwards–Anderson spin glass: a lower bound proved in Lean

## Problem

I want a rigorous lower bound on the ground-state energy per spin of the Edwards–Anderson spin glass on the square lattice. It has classical spins sᵢ = ±1 and the energy −Σ⟨ij⟩ Jᵢⱼ sᵢsⱼ. Each coupling between nearest neighbours is independently −1 with probability 0.2 and +1 otherwise, which is enough frustration to destroy ferromagnetic order. The bound is on the least energy per spin, averaged over the couplings, on a periodic L × L lattice in the limit of large L. The known value, from my own calculation of the ground states of large random samples, is -1.4592.

## Result

The exact value is at least -1.470803. That is below the reference value by 0.8% of that value's size.

## The claim in Lean 4

```lean
import Mathlib

/-- The probability that a coupling is antiferromagnetic. -/
noncomputable def concentration : ℝ := 0.2

/-- The dimension of the lattice. -/
abbrev dimension : ℕ := 2

/-- The sites of a periodic hypercubic lattice of side `L`. The next site from `x` along axis `k` is
`x + Pi.single k 1`. -/
abbrev Site (L : ℕ) := Fin dimension → ZMod L

/-- The value of an Ising spin. -/
def spin (up : Bool) : ℝ := if up then 1 else -1

/-- A sample says which bonds are antiferromagnetic. A bond is given by a site and an axis. -/
abbrev Sample (L : ℕ) := Site L × Fin dimension → Bool

noncomputable def probability {L : ℕ} [NeZero L] (J : Sample L) : ℝ :=
  ∏ b, if J b then concentration else 1 - concentration

/-- The energy of the spins `s` in the sample `J`. -/
noncomputable def energy {L : ℕ} [NeZero L] (J : Sample L) (s : Site L → Bool) : ℝ :=
  ∑ x, ∑ k, (if J (x, k) then 1 else -1) * spin (s x) * spin (s (x + Pi.single k 1))

/-- On every large enough lattice, the mean of the least energy per spin is at least `bound`. -/
def Claim (bound : ℝ) : Prop :=
  ∀ᶠ L : ℕ in Filter.atTop, ∀ [NeZero L],
    L ^ dimension * bound ≤ ∑ J : Sample L, probability J * ⨅ s, energy J s
```

## Numerical facts

These assertions were checked in ball arithmetic. The proof assumes them, as the proposition `Facts` about exact real numbers, with their definitions in the namespace `Numerics`. A body of `...` stands for an array in the certificate.

```python
# The finite facts behind the bound. See solver/README.md. Lines between "untrusted" and "trusted" only compute
# candidates: the proof never looks inside them, and uses nothing about them but the assertions.
bits = 192
hs = real(5) ** 28
ls = real(5) ** 64
n0 = 4
def maps(i0: Nat, i1: Nat, i2: Nat, i3: Nat) -> Nat: ...
def mirrored(i0: Nat, i1: Nat, i2: Nat) -> Nat: ...
def mK(i0: Nat, i1: Nat, i2: Nat) -> Nat: ...
def mF(i0: Nat, i1: Nat) -> Nat: ...
def nX(i0: Nat) -> Nat: ...
def nQ(i0: Nat) -> Nat: ...
def nS(i0: Nat) -> Nat: ...
def nF(i0: Nat) -> Nat: ...
def Fo(i0: Nat, i1: Nat, i2: Nat) -> Nat: ...
def pn(i0: Nat, i1: Nat, i2: Nat) -> Nat: ...
def lam(i0: Nat, i1: Nat, i2: Nat, i3: Nat) -> Nat: ...
def sym(i0: Nat, i1: Nat, i2: Nat, i3: Nat) -> Nat: ...
def flp(i0: Nat, i1: Nat, i2: Nat, i3: Nat) -> Nat: ...
def gs(i0: Nat, i1: Nat) -> Nat: ...
def rule(i0: Nat) -> Nat: ...
def edge(i0: Nat) -> Nat: ...
def edge0(i0: Nat) -> Nat: ...
def hom0(i0: Nat) -> Nat: ...
def ending(i0: Nat) -> Nat: ...
def calm(i0: Nat, i1: Nat) -> Nat: ...
def ms(i0: Nat) -> Nat: ...
def into(i0: Nat) -> Nat: ...
def into0(i0: Nat, i1: Nat) -> Nat: ...
def prN(i0: Nat) -> Nat: ...
def event(i0: Nat, i1: Nat, i2: Nat, i3: Nat) -> Nat: ...
def classes(i0: Nat) -> Nat: ...
def class0(i0: Nat) -> Nat: ...
def nC(i0: Nat) -> Nat: ...
def rev(i0: Nat) -> Nat: ...
def xor(i0: Nat, i1: Nat) -> Nat: ...
def arc0(i0: Nat) -> Nat: ...
def arcto(i0: Nat) -> Nat: ...
def arcshift(i0: Nat) -> Nat: ...
def arccost(i0: Nat) -> Nat: ...
def letter(i0: Nat, i1: Nat, i2: Nat) -> Nat: ...
def regauge(i0: Nat, i1: Nat, i2: Nat) -> Nat: ...
def wall(i0: Nat) -> Nat: ...
def rv(i0: Nat) -> Nat: ...
def change(i0: Nat, i1: Nat, i2: Nat, i3: Nat) -> Nat: ...
def cost(i0: Nat, i1: Nat, i2: Nat, i3: Nat) -> Nat: ...
def upd(i0: Nat, i1: Nat, i2: Nat) -> Nat: ...
def nR(i0: Nat) -> Nat: ...
def psia(i0: Nat, i1: Nat) -> Nat: ...
def psib(i0: Nat, i1: Nat) -> Nat: ...
def ways(i0: Nat, i1: Nat, i2: Nat) -> Nat: ...
def pinned(i0: Nat, i1: Nat, i2: Nat) -> Nat: ...
def pinning(i0: Nat, i1: Nat) -> Nat: ...
def expected(i0: Nat, i1: Nat) -> Nat: ...
def drift(i0: Nat, i1: Nat) -> Nat: ...
def plain(i0: Nat, i1: Nat) -> Nat: ...
def ln(i0: Nat, i1: Nat, i2: Nat) -> Nat: ...
def rowcode(i0: Nat) -> Nat: ...
def rdv(i0: Nat) -> Nat: ...
def words(i0: Nat) -> Nat: ...
def r0(i0: Nat) -> Nat: ...
def inv0(i0: Nat) -> Nat: ...
def invgroup(i0: Nat) -> Nat: ...
def entrycode(i0: Nat) -> Nat: ...
def mu(i0: Nat, i1: Nat, i2: Nat) -> Real: ...
def secs(i0: Nat) -> Nat: ...
def valas(i0: Nat) -> Nat: ...
def valbs(i0: Nat) -> Nat: ...
def wordpiece0(i0: Nat) -> Nat: ...
def wordpiece1(i0: Nat) -> Nat: ...
def piece0(i0: Nat) -> Nat: ...
def piece1(i0: Nat) -> Nat: ...
def piece2(i0: Nat) -> Nat: ...
def piece3(i0: Nat) -> Nat: ...
def piece4(i0: Nat) -> Nat: ...
def inputs0(i0: Nat) -> Nat: ...
def inputs1(i0: Nat) -> Nat: ...
def inputs2(i0: Nat) -> Nat: ...
def outputs0(i0: Nat) -> Nat: ...
def outputs1(i0: Nat) -> Nat: ...
def outputs2(i0: Nat) -> Nat: ...
def outputs3(i0: Nat) -> Nat: ...
def cw(i0: Nat) -> Nat: ...


# ---- Small helpers. A value v stands for (v - 2^27) / 2^24, and a coefficient x for x - 2^29.
def flip(b: Nat, v: Nat) -> Nat:
    return (1 - b % 2) * v + b % 2 * (268435456 - v)
def par(a: Nat, b: Nat) -> Nat:
    return a % 2 * (b % 2) + a // 2 * (b // 2)
def xo(a: Nat, b: Nat) -> Nat:
    return (a + b) % 2 + (a // 2 + b // 2) % 2 * 2
def bit(x: Nat, i: Nat) -> Nat:
    return x // 2 ** i % 2
def nj(j: Nat) -> Nat:
    return (j + 1) % 7
def mp(p: Nat) -> Nat:
    return p // 4 + p % 4 * 4
def nK(j: Nat) -> Nat:
    return 3 if j == 2 else 1
def nT(j: Nat) -> Nat:
    return 2 if j == 1 or j + 1 == 7 else 4
def square(t: Nat, n: Nat, d: Nat) -> Nat:
    u = ((t - n * 72057594037927936) + (n * 72057594037927936 - t)) // d + 1
    return u * u
@table(16)
def wt(w: Nat) -> Real:
    return prod(real(1) if bit(w, b) == 1 else real(5) - 1 for b in range(4))
den4 = real(5) ** 4

# ---- The seam machine (untrusted).
def zj(j: Nat) -> Nat:
    return j if j < 4 else 0
def lin(j: Nat, m: Nat, x: Nat) -> Nat:
    return maps(j, m, 0, x % 8192) + maps(j, m, 1, x // 8192)
def nx(j: Nat, s: Nat, F: Nat, K: Nat) -> Nat:
    return edge(edge0(j) + (s * nF(j) + F) * nK(j) + K) if j < 4 else s
def xn(j: Nat, x: Nat, F: Nat) -> Nat:
    return lin(j, 0, x + F * nX(j)) if j < 4 else x
def queue(j: Nat, x: Nat, F: Nat, q: Nat) -> Nat:
    return rule(lin(j, 1, x + F * nX(j))) * nQ(j + 1) + q if j == 1 else q
def bk(j: Nat, x: Nat, F: Nat, q: Nat) -> Nat:
    return queue(j, x, F, q) // nK(j)
def kk(j: Nat, x: Nat, F: Nat, q: Nat) -> Nat:
    return queue(j, x, F, q) % nK(j)
def fw(j: Nat, q: Nat, K: Nat) -> Nat:
    return (q * nK(j) + K) % nQ(j + 1)
def mx(j: Nat, x: Nat) -> Nat:
    return lin(zj(j), 2, x)
def mq(j: Nat, x: Nat, q: Nat) -> Nat:
    return mirrored(zj(j), lin(zj(j), 3, x), q)
def trace(n: Nat, j: Nat, x: Nat, q: Nat) -> Nat:
    i = (j + 3) % 4
    e = lin(i, 4, x)
    t = queue(i, e % nX(i), e // nX(i), q)
    return calm(j, 0) if n == 0 or (x == 0 and q == calm(j, 1)) else nx(i, trace(n - 1, i, e % nX(i), t // nK(i)), e // nX(i), t % nK(i))
@table(hom0(4))
def homs(i: Nat) -> Nat:
    j = sum(1 if hom0(t + 1) <= i else 0 for t in range(3))
    return trace(99, j, (i - hom0(j)) // nQ(j), (i - hom0(j)) % nQ(j))
def hom(j: Nat, x: Nat, q: Nat) -> Nat:
    return homs(hom0(zj(j)) + x * nQ(j) + q)
def deg(j: Nat, s: Nat) -> Nat:
    return into0(j, s + 1) - into0(j, s) if j < 4 else 1
def pe(j: Nat, s: Nat, r: Nat) -> Nat:
    return into(into0(j, s) + r) if j < 4 else s
def ps(j: Nat, s: Nat, r: Nat) -> Nat:
    return pe(j, s, r) // nK(j) // nF(j)
def pF(j: Nat, s: Nat, r: Nat) -> Nat:
    return pe(j, s, r) // nK(j) % nF(j)
def pK(j: Nat, s: Nat, r: Nat) -> Nat:
    return pe(j, s, r) % nK(j)
def rank(j: Nat, s: Nat, F: Nat, K: Nat) -> Nat:
    return sum(r if pe(j, nx(j, s, F, K), r) == (s * nF(j) + F) * nK(j) + K else 0 for r in range(deg(j, nx(j, s, F, K))))
# (trusted)
@table(7, 4, 16, 16)
def ker(j: Nat, F: Nat, p: Nat, p2: Nat) -> Real:
    return sum(wt(w) if Fo(j, p, w) == F and pn(j, p, w) == p2 else 0 for w in range(16))
# (untrusted) The chance hI / hs that the pending guesses are right, and the distribution law / ls after n visits.
def hI0(s: Nat, p: Nat) -> Real:
    return ending(s) * hs
def hN0(s: Nat, p: Nat) -> Nat:
    return ending(s) * 536870912
@table(nS(3), 16)
def hI1(s: Nat, p: Nat) -> Real:
    return sum(wt(w) * sum(hI0(nx(3, s, Fo(3, p, w), K), pn(3, p, w)) for K in range(nK(3))) for w in range(16)) / den4
@table(nS(3), 16)
def hN1(s: Nat, p: Nat) -> Nat:
    return sum(prN(w) * sum(hN0(nx(3, s, Fo(3, p, w), K), pn(3, p, w)) for K in range(nK(3))) for w in range(16)) // 17179869184
# Left out here: 60 repetitive lines, which define hI2, hN2, hI3, hN3, hI4, hN4, hI5, hN5, hI6, hN6, hI7, hN7 and more.

def hI(j: Nat, s: Nat, p: Nat) -> Real:
    return hI8(s, p) if zj(j) == 0 else hI11(s, p) if zj(j) == 1 else hI10(s, p) if zj(j) == 2 else hI9(s, p)
@table(nS(0), 16)
def law0(s: Nat, p: Nat) -> Real:
    return sum(ls if p == 0 and hom(0, 0, q) == s else 0 for q in range(nQ(0)))
@table(nS(1), 16)
def law1(s: Nat, p2: Nat) -> Real:
    return sum(0 if ker(0, pF(0, s, r), p, p2) == 0 else ker(0, pF(0, s, r), p, p2) * law0(ps(0, s, r), p) for r in range(deg(0, s)) for p in range(16)) / den4
# Left out here: 54 repetitive lines, which define law2, law3, law4, law5, law6, law7, law8, law9, law10, law11, law12, law13 and more.

def law(n: Nat, j: Nat, s: Nat, p: Nat) -> Real:
    m = 4 * n + min(j, 4)
    i = m if m < 16 else 16 + (m - 16) % 4
    return law0(s, p) if i == 0 else law1(s, p) if i == 1 else law2(s, p) if i == 2 else law3(s, p) if i == 3 else law4(s, p) if i == 4 else law5(s, p) if i == 5 else law6(s, p) if i == 6 else law7(s, p) if i == 7 else law8(s, p) if i == 8 else law9(s, p) if i == 9 else law10(s, p) if i == 10 else law11(s, p) if i == 11 else law12(s, p) if i == 12 else law13(s, p) if i == 13 else law14(s, p) if i == 14 else law15(s, p) if i == 15 else law16(s, p) if i == 16 else law17(s, p) if i == 17 else law18(s, p) if i == 18 else law19(s, p)


# (trusted) The machine is well formed and mirror symmetric, and each sequence of guesses is counted once.
assert all(Fo(j, p, w) < nF(j) and pn(j, p, w) < 16 and Fo(j, mp(p), mp(w)) == mF(j, Fo(j, p, w)) and pn(j, mp(p), mp(w)) == mp(pn(j, p, w))
    and all(lam(j, mp(p), mp(w), mK(j, Fo(j, p, w), K)) + lam(j, p, w, K) == 2 and (j == 2 or lam(j, p, w, K) == 1) and sym(j, p, w, K) < nT(j) and flp(j, p, w, K) < 4 for K in range(nK(j)))
    for j in range(7) for p in range(16) for w in range(16))  # fP
assert all(nx(j, s, F, K) < nS(nj(j)) and nx(j, 0, F, K) == 0 and (nx(j, s, F, K) == 0 or (rank(j, s, F, K) < deg(j, nx(j, s, F, K))
    and ps(j, nx(j, s, F, K), rank(j, s, F, K)) == s and pF(j, nx(j, s, F, K), rank(j, s, F, K)) == F and pK(j, nx(j, s, F, K), rank(j, s, F, K)) == K))
    for j in range(7) for s in range(nS(j)) for F in range(nF(j)) for K in range(nK(j)))  # fS
assert all(xn(j, x, F) < nX(nj(j)) and xn(j, mx(j, x), mF(j, F)) == mx(nj(j), xn(j, x, F))
    and all(bk(j, x, F, q) < nQ(j) and kk(j, x, F, q) < nK(j) and fw(j, bk(j, x, F, q), kk(j, x, F, q)) == q
        and nx(j, hom(j, x, bk(j, x, F, q)), F, kk(j, x, F, q)) == hom(nj(j), xn(j, x, F), q)
        and bk(j, mx(j, x), mF(j, F), mq(nj(j), xn(j, x, F), q)) == mq(j, x, bk(j, x, F, q))
        and kk(j, mx(j, x), mF(j, F), mq(nj(j), xn(j, x, F), q)) == mK(j, F, kk(j, x, F, q)) for q in range(nQ(nj(j))))
    and all(nx(j, hom(j, x, q), F, K) == 0 or (fw(j, q, K) < nQ(nj(j)) and bk(j, x, F, fw(j, q, K)) == q and kk(j, x, F, fw(j, q, K)) == K) for q in range(nQ(j)) for K in range(nK(j)))
    for j in range(7) for x in range(nX(j)) for F in range(nF(j)))  # fX
assert all(hom(j, x, q) < nS(j) for j in range(7) for x in range(nX(j)) for q in range(nQ(j)))  # fHom
assert all(sum(hI(0, hom(0, x, q), p) for q in range(nQ(0))) == hs for x in range(nX(0)) for p in range(16))  # fOne
assert all(mq(0, x, q) < nQ(0) and mq(0, x, mq(0, x, q)) == q and hom(0, mx(0, x), mq(0, x, q)) == ms(hom(0, x, q)) for x in range(nX(0)) for q in range(nQ(0)))  # fMq
assert all(hI(0, ms(s), mp(p)) == hI(0, s, p) for s in range(nS(0)) for p in range(16))  # fMh
assert 0 < hs and 0 < ls and 0 < nX(0) and 0 < nC(0) and mx(0, 0) == 0  # fPos
assert all(sum(wt(w) * sum(hI(nj(j), nx(j, s, Fo(j, p, w), K), pn(j, p, w)) for K in range(nK(j))) for w in range(16)) == den4 * hI(j, s, p)
    and hI(j, 0, p) == 0 and (s == 0 or 0 < hI(j, s, p)) for j in range(7) for s in range(nS(j)) for p in range(16))  # fH
assert all(ps(j, s, r) < nS(j) for j in range(7) for s in range(nS(nj(j))) for r in range(deg(j, s)))  # fPs
assert all(0 <= law(n, j, s, p) for n in range(n0 + 1) for j in range(7) for s in range(nS(j)) for p in range(16))  # fLaw0
assert all(sum(0 if ker(j, pF(j, s, r), p, p2) == 0 else ker(j, pF(j, s, r), p, p2) * law(n, j, ps(j, s, r), p) for r in range(deg(j, s)) for p in range(16))
    <= den4 * law(min(n + (j + 1) // 7, n0), nj(j), s, p2) for n in range(n0 + 1) for j in range(7) for s in range(nS(nj(j))) for p2 in range(16))  # fLaw
assert all(sum(ls if hom(0, 0, q) == s else 0 for q in range(nQ(0))) <= law(0, 0, s, 0) for s in range(nS(0)))  # fStart

# ---- The strip automaton (untrusted). A state c is a class with the gauge of the middle slots.
@table(7, 240000, 4)
def moves(j: Nat, c: Nat, a: Nat) -> Nat:
    e = arc0(j) + min(c, nC(j) - 1) // 8 * (4 if j == 2 else 2) + letter(j, c % 8, a)
    g = xor(regauge(j, c % 8, a), arcshift(e) // 4) % 8
    return ((arcto(e) * 8 + (rev(4 * g) // 4 if j + 1 == 7 else g)) * 16 + arccost(e)) * 16 + arcshift(e) % 4 + rev(arcshift(e)) % 4 * 4
def cut(j: Nat, c: Nat, y: Nat) -> Nat:
    return 2 * classes((class0(j) + c // 8) * 128 + xor(rev(y) if j == 7 else y, c % 8 * 4))
def moved(j: Nat, a: Nat, y: Nat, x: Nat, sh: Nat) -> Nat:
    return xor(y, change(j, a, x, sh))
def walls(s: Nat, gn: Nat, gf: Nat) -> Nat:
    return xor(wall(s), gn + rev(gf))
def broken(j: Nat, p: Nat, w: Nat, K: Nat, s: Nat, n: Nat) -> Nat:
    x = (s // (4 if j == 0 else 2 ** max(1, j - 1)) + n + w) % 2
    return x if j < 2 else 2 * x + (s + n // 2 + flp(j, p, w, K) + w) % 2 if j == 2 else 2 * x if j + 1 < 7 else 0
# (trusted) Step j replaces spin si(j), and at j = 2 the seam spin too. Its other bond joins old spin po(j) to new spin pw(j).
def si(j: Nat) -> Nat:
    return 2 if j == 0 else max(1, j - 1)
def po(j: Nat) -> Nat:
    return 1 - j if j < 2 else j - 1
def pw(j: Nat) -> Nat:
    return 2 - j if j < 2 else j - 2
def dest(j: Nat, c: Nat, a: Nat) -> Nat:
    return moves(j, c, a) // 256
def gain(j: Nat, c: Nat, a: Nat) -> Nat:
    return moves(j, c, a) // 16 % 16
def shift(j: Nat, c: Nat, a: Nat) -> Nat:
    return moves(j, c, a) % 16
assert all(upd(j, s, n) < 2 * 128 and all(bit(upd(j, s, n), i) == (n % 2 if i == si(j) and j + 1 < 7 else n // 2 if i == 0 and j == 2 else bit(s, i)) for i in range(7 + 1))
    for j in range(7) for s in range(2 * 128) for n in range(4))  # fUpd
assert all(broken(j, p, w, K, s, n) < 4 and walls(s, gn, gf) < 128
    and cost(j, xo(sym(j, p, w, K), gs(j, gn)), walls(s, gn, gf), broken(j, p, w, K, s, n))
        <= 2 * ((bit(s, po(j)) + bit(upd(j, s, n), pw(j)) + w // 2) % 2) + (2 * ((bit(s, si(j)) + bit(upd(j, s, n), si(j)) + w) % 2) if j + 1 < 7 else 0)
        + (lam(j, p, w, K) if (bit(s, 0) + bit(upd(j, s, n), 0)) % 2 == 0 else 2 - lam(j, p, w, K))
    and all(walls(upd(j, s, n), xo(xo(gn, flp(j, p, w, K)), sh % 4), xo(gf, sh // 4)) == moved(j, xo(sym(j, p, w, K), gs(j, gn)), walls(s, gn, gf), broken(j, p, w, K, s, n), sh) for sh in range(16))
    for j in range(7) for p in range(16) for w in range(16) for K in range(nK(j)) for s in range(2 * 128) for n in range(4) for gn in range(4) for gf in range(4))  # fGauge
assert all(dest(j, c, a) < nC(j + 1) and all(cut(j + 1, dest(j, c, a), moved(j, a, y, x, shift(j, c, a))) + gain(j, c, a) <= cut(j, c, y) + cost(j, a, y, x) for y in range(128) for x in range(4))
    for j in range(7) for c in range(nC(j)) for a in range(nT(j)))  # fDom
assert all(rv(s) < 2 * 128 and all(bit(rv(s), i) == bit(s, 7 - i) for i in range(7 + 1))
    and all(cut(0, 0, walls(s, gn, gf)) == 0 and all(cut(0, c, walls(rv(s), gf, gn)) <= cut(7, c, walls(s, gn, gf)) for c in range(nC(0))) for gn in range(4) for gf in range(4))
    for s in range(2 * 128))  # fRev

# ---- The seam functions psi (untrusted).
def unpack(w: Nat, u: Nat, d: Nat) -> Nat:
    m = u // 4096 % 536870912
    q = u // 2199023255552
    return 134217728 + w // d % m * q - m // 2 * q
def rescale(t: Nat, count: Nat, u: Nat) -> Nat:
    q = u // 2199023255552 * (256 if 1048576 < u // 4096 % 536870912 else 1)
    return (9223372045444710400 + (t - count * 18014398509481984) * q - (count * 18014398509481984 - t) * q) // 17179869184
def place(t: Nat, base: Nat, o: Nat) -> Nat:
    m = outputs0(o) // 4096 % 536870912
    d = outputs3(o)
    return min(m - 1, (t + m // 2 * d + d // 2 - base) // d) * outputs1(o)
@table(nS(0) * 256)
def way0(i: Nat) -> Nat:
    u = ways(0, i // 16 % 16, i % 16)
    return (nx(0, i // 256, u % 4, u // 4 % 4) * 16 + u // 16 % 16) * 274877906944 + u // 256
@table(nS(1) * 256)
def way1(i: Nat) -> Nat:
    u = ways(1, i // 16 % 16, i % 16)
    return (nx(1, i // 256, u % 4, u // 4 % 4) * 16 + u // 16 % 16) * 274877906944 + u // 256
@table(nS(2) * 768)
def way2(i: Nat) -> Nat:
    u = ways(2, i // 48 % 16, i % 48)
    return (nx(2, i // 768, u % 4, u // 4 % 4) * 16 + u // 16 % 16) * 274877906944 + u // 256
@table(nS(3) * 256)
def way3(i: Nat) -> Nat:
    u = ways(3, i // 16 % 16, i % 16)
    return (nx(3, i // 256, u % 4, u // 4 % 4) * 16 + u // 16 % 16) * 274877906944 + u // 256
def F0(i: Nat) -> Nat:
    return (hN8(i // 16, i % 16) + 16) // 32 + 134217728
@table(nS(3) * 32)
def E1(i: Nat) -> Nat:
    k = 0 + i % 2 // 2
    u = inputs0(k)
    d = inputs1(k)
    s = inputs2(k) % 4
    radix = u // 4096 % 536870912
    def half(t: Nat, o: Nat, count: Nat) -> Nat:
        def term(x: Nat) -> Nat:
            f = x // 8 % 34359738368
            y = 0 if x < 4398046511104 else F0(x // 274877906944 * 1 + u % 4096) // d % radix * f
            z = 0 if x < 4398046511104 else radix // 2 * f
            odd = (par(s, x % 4) + t % 2 * (x // 4 % 2)) % 2
            return (4611686018427387904 + y + 2 * odd * z - z - 2 * odd * y) // (256 if 1048576 < radix else 1) - (0 if 1048576 < radix else 4593671619917905920)
        return sum(term(way3(i // 2 * 16 + o + r)) for r in range(count))
    def mean(t: Nat, o: Nat, count: Nat) -> Nat:
        return rescale(half(t, o, count), count, u)
    return mean(i, 0, 8) + 2147483648 * mean(i, 8, 8)
def makeF1(z: Nat, e: Nat) -> Nat:
    n = piece3(e)
    start = piece2(e)
    @table(n)
    def pair(i: Nat) -> Nat:
        k = inputs0(start + i)
        return E1(z * 2 + k)
    def mac(u: Nat, x: Nat) -> Nat:
        u0 = u % 67108864
        u1 = u // 67108864 % 67108864
        x0 = x % 2147483648
        x1 = x // 2147483648
        return u0 * x0 + (67108864 - u0) * (1073741824 - x0) + (u1 * x1 + (67108864 - u1) * (1073741824 - x1))
    def out(o: Nat) -> Nat:
        r = outputs2(o)
        return place(sum(mac(cw(r + i), pair(i)) for i in range(n)), n * 72057594037927936, o)
    return sum(out(piece0(e) + t) for t in range(piece1(e)))
@table(nS(3) * 16 * 2)
def F1(i: Nat) -> Nat:
    w = i % 2 - 1
    return (hN9(i // 2 // 16, i // 2 % 16) + 16) // 32 + 134217728 if i % 2 == 0 else sum(makeF1(i // 2, wordpiece0(w) + t) for t in range(wordpiece1(w)))
# Left out here: 35 repetitive lines, which define E2, makeF2.

@table(nS(2) * 16 * 3)
def F2(i: Nat) -> Nat:
    w = i % 3 + 0
    return (hN10(i // 3 // 16, i // 3 % 16) + 16) // 32 + 134217728 if i % 3 == 0 else sum(makeF2(i // 3, wordpiece0(w) + t) for t in range(wordpiece1(w)))
# Left out here: 663 repetitive lines, which define E3, makeF3, F3, E4, makeF4, F4, E5, makeF5, F5, E6, makeF6, F6 and more.

def psiat(j: Nat, z: Nat, u: Nat, d: Nat) -> Nat:
    return 134217728 if z < 16 else unpack(F16(z * 22 + u % 4096) if zj(j) == 0 else F19(z * 20 + u % 4096) if zj(j) == 1 else F18(z * 19 + u % 4096) if zj(j) == 2 else F17(z * 24 + u % 4096), u, d)


# (trusted) Each group g of rows is a quadratic form, with matrix CC. Entry i of sector b is of kind et and function ek.
def rat(r: Nat) -> Nat:
    return rowcode(r) // 1048576
def rlo(r: Nat) -> Nat:
    return rowcode(r) // 1024 % 1024
def rn(r: Nat) -> Nat:
    return rowcode(r) % 1024
def entries(j: Nat, b: Nat, i: Nat) -> Nat:
    return entrycode((j * 4 + b) * 150 + i)
def et(j: Nat, b: Nat, i: Nat) -> Nat:
    return entries(j, b, i) % 8
def ek(j: Nat, b: Nat, i: Nat) -> Nat:
    return entries(j, b, i) // 8
def sec(j: Nat, k: Nat) -> Nat:
    return secs(j * 103 + k) % 4
def vala(j: Nat, l: Nat, k: Nat) -> Nat:
    return valas((j * 103 + l) * 103 + k)
def valb(j: Nat, l: Nat, k: Nat) -> Nat:
    return valbs((j * 103 + l) * 103 + k)
def coef(r: Nat, i: Nat) -> Real:
    return 2 * (real(cw(rat(r) + (i // 2 - rlo(r))) // 67108864 ** (i % 2) % 67108864) - 33554432) / rdv(r) if rlo(r) <= i // 2 and i // 2 < rlo(r) + rn(r) else 0
def CC(g: Nat, i: Nat, k: Nat) -> Real:
    return sum(0 if coef(r0(g) + r, i) == 0 else coef(r0(g) + r, i) * coef(r0(g) + r, k) for r in range(2 * words(g))) / 4503599627370496
def group(v: Nat, j: Nat, l: Nat, b: Nat) -> Nat:
    return ((v * 7 + j) * 103 + l) * 4 + b
def spread(j: Nat, s: Nat, p: Nat) -> Nat:
    n = 16 * nK(j)
    later = nj(j)
    @table(n)
    def after(o: Nat) -> Nat:
        return nx(j, s, Fo(j, p, o % 16), o // 16) * 16 + pn(j, p, o % 16)
    @table(n)
    def way(o: Nat) -> Nat:
        return event(j, p, o % 16, o // 16)
    @table(4)
    def mass(a: Nat) -> Nat:
        return sum(way(o) // 16 * 268435456 if way(o) % 4 == a else 0 for o in range(n))
    @table(4 * nR(later))
    def share(i: Nat) -> Nat:
        m = sec(later, i // 4)
        u = psia(later, i // 4)
        d = psib(later, i // 4)
        return sum(way(o) // 16 * flip(par(m, way(o) // 4 % 4), psiat(later, after(o), u, d)) if way(o) % 4 == i % 4 else 0 for o in range(n))
    def entry(b: Nat, i: Nat) -> Nat:
        t = et(j, b, i)
        k = ek(j, b, i)
        return (402653184 + psiat(j, s * 16 + p, psia(j, k), psib(j, k)) if t == 4
            else (4 - nK(j)) * 134217728 + sum(share(4 * k + a) if par(t, a) % 2 == 0 else mass(a) - share(4 * k + a) for a in range(4)) // 17179869184)
    def mac(u: Nat, x: Nat) -> Nat:
        u0 = u % 67108864
        u1 = u // 67108864 % 67108864
        x0 = x % 2147483648
        x1 = x // 2147483648
        return u0 * x0 + (67108864 - u0) * (1073741824 - x0) + (u1 * x1 + (67108864 - u1) * (1073741824 - x1))
    def form(b: Nat) -> Nat:
        g = group(2, j, 0, b)
        start = r0(g)
        @table(words(g))
        def two(t: Nat) -> Nat:
            return entry(b, 2 * t) + 2147483648 * entry(b, 2 * t + 1)
        def row(r: Nat) -> Nat:
            code = rowcode(r)
            u = code // 1048576
            lo = code // 1024 % 1024
            m = code % 1024
            return square(sum(mac(cw(u + t), two(lo + t)) for t in range(m)), m, rdv(r))
        return sum(row(start + r) for r in range(2 * words(g)))
    return sum(form(b) for b in range(4))
def psi(j: Nat, s: Nat, p: Nat, k: Nat) -> Nat:
    return psiat(j, s * 16 + p, psia(j, k), psib(j, k))
def Psi(j: Nat, k: Nat, s: Nat, p: Nat) -> Real:
    return hI(j, s, p) / hs if k == 0 else (real(psi(j, s, p, k)) - 134217728) / 16777216
@table(103)
def mom(l: Nat) -> Real:
    return sum(0 if s == 0 else law(n0, 0, s, p) / ls * (Psi(0, l, s, p) ** 2 / (hI(0, s, p) / hs)) for s in range(nS(0)) for p in range(16))
# (untrusted) The forms dual to CC.
@table(inv0(5768))
def inv(n: Nat) -> Real:
    g = invgroup(n // 4)
    m = 2 * words(g)
    i = (n - inv0(g)) // m
    k = (n - inv0(g)) % m
    # Loops of under eight steps stay on one core.
    return 0 if n < 4 or k < i else ((1 if i == k else 0) - sum(inv(n - 1 - (49 * x + 7 * y + z)) * coef(r0(g) + k - 1 - (49 * x + 7 * y + z), k)
        for x in range((k - i + 48) // 49) for y in range(min(7, (k - i - 49 * x + 6) // 7)) for z in range(min(7, k - i - 49 * x - 7 * y)))) / coef(r0(g) + k, k)
@table(inv0(5768))
def duals(n: Nat) -> Real:
    g = invgroup(n // 4)
    m = 2 * words(g)
    i = (n - inv0(g)) // m
    k = (n - inv0(g)) % m
    return sum(inv(inv0(g) + i * m + m - 1 - t) * inv(inv0(g) + k * m + m - 1 - t) for t in range(m - max(i, k))) * 4.0004 / nT(g // (4 * 103) % 7) ** 2
def dual(g: Nat, i: Nat, k: Nat) -> Real:
    return duals(inv0(g) + i * 2 * words(g) + k)
# (trusted)
def total(j: Nat, b: Nat, i: Nat, k: Nat) -> Real:
    return sum(mom(l) * dual(group(v, j, l, b), i, k) if i < 2 * words(group(v, j, l, b)) and k < 2 * words(group(v, j, l, b)) else 0 for v in range(2) for l in range(103))
assert sum(prN(w) for w in range(16)) == 17179869184 and all(abs(prN(w) - wt(w) / den4 * 17179869184) <= 1 for w in range(16))  # fPr
assert all(event(j, p, w, K) == prN(w) * 16 + flp(j, p, w, K) * 4 + sym(j, p, w, K) for j in range(7) for p in range(16) for w in range(16) for K in range(nK(j)))  # fEvent
assert all(abs(hI(j, s, p) / hs * 16777216 - (real(psi(j, s, p, 0)) - 134217728)) <= 1 and all(psi(j, s, p, k) <= 268435456 and (0 < s or psi(j, s, p, k) == 134217728) for k in range(103))
    for j in range(7) for s in range(nS(j)) for p in range(16))  # fPsi
assert all(sec(j, 0) == 0 and all(sec(j, k) < 4 for k in range(103)) and all(gs(j, gn) < 2 for gn in range(4)) for j in range(7))  # fSec
assert all(et(j, b, i) < 5 and ek(j, b, i) < 103 and all(par(b, gn) % 2 == (par(sec(j, ek(j, b, i)), gn) if et(j, b, i) == 4 else par(et(j, b, i), gs(j, gn)) + par(sec(nj(j), ek(j, b, i)), gn)) % 2 for gn in range(4))
    for j in range(7) for b in range(4) for i in range(2 * words(group(2, j, 0, b))))  # fEntry
assert all(all(words(group(v, j, l, b)) <= words(group(2, j, 0, b)) for b in range(4))
    and all(sum(1 if et(j, b, i) == t and ek(j, b, i) == k else 0 for b in range(4) for i in range(2 * words(group(v, j, l, b)))) == 1
        for t in range(5) for k in range(ln(v, j, l) if t == 4 else ln(v, j + 1, l) if t < nT(j) else 0))
    for v in range(2) for j in range(7) for l in range(103))  # fCover
assert all(0 < rdv(r0(g) + r) and rlo(r0(g) + r) + rn(r0(g) + r) <= words(g) for g in range(12 * 7 * 103) for r in range(2 * words(g)))  # fRows
def block1(g: Nat, T: Nat, i: Nat, k: Nat) -> Real:
    n = 2 * words(g)
    return (CC(g, i, k) if k < n else 1 / (T * real(16777216)) if i == k - n else 0) if i < n else (0 if k < n else dual(g, i - n, k - n))
assert all(psd(2 * words(group(v, j, l, b)) + 2 * words(group(v, j, l, b)), lambda i, k: block1(group(v, j, l, b), nT(j), i, k))
    for v in range(2) for j in range(7) for l in range(103) for b in range(4))  # fDual
def block2(j: Nat, b: Nat, i: Nat, k: Nat) -> Real:
    n = 2 * words(group(2, j, 0, b))
    return ((CC(group(2, j, 0, b), i, k) + (mu(j, b, i) ** 2 if i == k else 0) if k < n else -33554432 * mu(j, b, i) ** 2 if i == k - n else 0) if i < n
        else (0 if k < n else (281474976710656 * mu(j, b, i - n) ** 2 if i - n == k - n else 0) - total(j, b, i - n, k - n)))
assert all(psd(2 * words(group(2, j, 0, b)) + 2 * words(group(2, j, 0, b)), lambda i, k: block2(j, b, i, k)) for j in range(7) for b in range(4))  # fTotal
def kappa(j: Nat) -> Real:
    slack = sum(25 * mu(j, b, i) ** 2 for b in range(4) for i in range(2 * words(group(2, j, 0, b))))
    return sum(0 if s == 0 else law(n0, j, s, p) / ls * ((spread(j, s, p) / 4503599627370496 + slack) / (hI(j, s, p) / hs)) for s in range(nS(j)) for p in range(16))

# ---- The main value function (untrusted).
def charge(j: Nat, c: Nat) -> Nat:
    return 32 * expected(j, c) if j < 4 else 0
@table(nC(0) * 4)
def V0(i: Nat) -> Nat:
    return sum(sum(pinned(k, b, i // 4) * 256 ** b for b in range(4)) * pinning(k, 1) if pinning(k, 0) == i % 4 else 0 for k in range(14))
def makeV1(c: Nat, e: Nat) -> Nat:
    m0 = moves(6, c, 0)
    m1 = moves(6, c, 1)
    toll = (charge(6, c) + drift(0, 6))
    def out(o: Nat) -> Nat:
        i = outputs2(o)
        u = inputs0(i)
        d = inputs1(i)
        s = inputs2(i)
        return place(3435973837 * flip(par(s % 4, m0 % 4) + par(s // 4 % 4, m0 // 4 % 4), unpack(V0(m0 // 256 * 4 + u % 4096), u, d) + s // 16 * (m0 // 16 % 16 * 16777216) - s // 16 * toll) + 858993459 * flip(par(s % 4, m1 % 4) + par(s // 4 % 4, m1 // 4 % 4), unpack(V0(m1 // 256 * 4 + u % 4096), u, d) + s // 16 * (m1 // 16 % 16 * 16777216) - s // 16 * toll), 576460752303423488, o)
    return sum(out(piece0(e) + t) for t in range(piece1(e)))
@table(nC(6) * 3)
def V1(i: Nat) -> Nat:
    w = i % 3 + 218
    return sum(makeV1(i // 3, wordpiece0(w) + t) for t in range(wordpiece1(w)))
# Left out here: 34 repetitive lines, which define makeV2, V2, makeV3, V3.

def makeV4(c: Nat, e: Nat) -> Nat:
    m0 = moves(3, c, 0)
    m1 = moves(3, c, 1)
    m2 = moves(3, c, 2)
    m3 = moves(3, c, 3)
    n = piece3(e)
    far = piece4(e)
    start = piece2(e)
    toll = (charge(3, c) + drift(0, 3))
    @table(n)
    def pair(i: Nat) -> Nat:
        u = inputs0(start + i)
        d = inputs1(start + i)
        s = inputs2(start + i)
        return 268435456 + flip(par(s % 4, m0 % 4) + par(far, m0 // 4 % 4), unpack(V3(m0 // 256 * 3 + u % 4096), u, d) + s // 8 * (m0 // 16 % 16 * 16777216) - s // 8 * toll) + flip(par(s % 4, m1 % 4) + par(far, m1 // 4 % 4) + s // 4, unpack(V3(m1 // 256 * 3 + u % 4096), u, d) + s // 8 * (m1 // 16 % 16 * 16777216) - s // 8 * toll) + 2147483648 * (268435456 + flip(par(s % 4, m2 % 4) + par(far, m2 // 4 % 4), unpack(V3(m2 // 256 * 3 + u % 4096), u, d) + s // 8 * (m2 // 16 % 16 * 16777216) - s // 8 * toll) + flip(par(s % 4, m3 % 4) + par(far, m3 // 4 % 4) + s // 4, unpack(V3(m3 // 256 * 3 + u % 4096), u, d) + s // 8 * (m3 // 16 % 16 * 16777216) - s // 8 * toll))
    def mac(u: Nat, x: Nat) -> Nat:
        u0 = u % 67108864
        u1 = u // 67108864 % 67108864
        x0 = x % 2147483648
        x1 = x // 2147483648
        return u0 * x0 + (67108864 - u0) * (1073741824 - x0) + (u1 * x1 + (67108864 - u1) * (1073741824 - x1))
    def out(o: Nat) -> Nat:
        r = outputs2(o)
        return place(sum(mac(cw(r + i), pair(i)) for i in range(n)), n * 72057594037927936, o)
    return sum(out(piece0(e) + t) for t in range(piece1(e)))
# Left out here: 85 repetitive lines, which define V4, makeV5, V5, makeV6, V6, makeV7.

@table(nC(0) * 13)
def V7(i: Nat) -> Nat:
    w = i % 13 + 253
    return V0(i // 13 * 4 + i % 13) if i % 13 < 4 else sum(makeV7(i // 13, wordpiece0(w) + t) for t in range(wordpiece1(w)))
# Left out here: 815 repetitive lines, which define makeV8, V8, makeV9, V9, makeV10, V10, makeV11, V11, makeV12, V12, makeV13, V13 and more.

def valat0(j: Nat, c: Nat, u: Nat, d: Nat) -> Nat:
    return unpack(V35(c * 317 + u % 4096) if j % 7 == 0 else V41(c * 295 + u % 4096) if j % 7 == 1 else V40(c * 277 + u % 4096) if j % 7 == 2 else V39(c * 314 + u % 4096) if j % 7 == 3 else V38(c * 314 + u % 4096) if j % 7 == 4 else V37(c * 324 + u % 4096) if j % 7 == 5 else V36(c * 336 + u % 4096), u, d)
def own0(j: Nat, c: Nat) -> Nat:
    return unpack(V42(c), 4593490677760, 1) if j == 0 else valat0(j, c, vala(j, 0, 0), valb(j, 0, 0))
def first0(j: Nat, c: Nat, a: Nat) -> Nat:
    return valat0(j + 1, dest(j, c, a), vala(j + 1, 0, 0), valb(j + 1, 0, 0)) + 16777216 * gain(j, c, a) - charge(j, c) - drift(5, j)
# (trusted)
def part0(j: Nat, c: Nat, l: Nat) -> Nat:
    T = nT(j)
    n = ln(0, j + 1, l)
    own = ln(0, j, l)
    far = sec(0, l)
    e0 = moves(j, c, 0)
    e1 = moves(j, c, 1)
    e2 = moves(j, c, 2)
    e3 = moves(j, c, 3)
    def y(e: Nat, a: Nat, k: Nat, u: Nat, d: Nat, s: Nat) -> Nat:
        return min(268435456, first0(j, c, a)) if l == 0 and k == 0 else flip(par(s, e % 16 % 4) + par(far, e % 16 // 4), min(268435456, valat0(j + 1, e // 256, u, d)))
    @table(n if 0 < T else 0)
    def y0(k: Nat) -> Nat:
        u = vala(j + 1, l, k)
        d = valb(j + 1, l, k)
        s = sec(nj(j), k)
        return y(e0, 0, k, u, d, s) + 2147483648 * y(e1, 1, k, u, d, s)
    @table(n if 2 < T else 0)
    def y2(k: Nat) -> Nat:
        u = vala(j + 1, l, k)
        d = valb(j + 1, l, k)
        s = sec(nj(j), k)
        return y(e2, 2, k, u, d, s) + 2147483648 * y(e3, 3, k, u, d, s)
    def mix(t: Nat, x: Nat, z: Nat) -> Nat:
        return x % 2147483648 + flip(t, x // 2147483648) + (flip(t // 2, z % 2147483648) + flip(t + t // 2, z // 2147483648) if T == 4 else 268435456)
    def entry(b: Nat, i: Nat) -> Nat:
        code = entries(j, b, i)
        t = code % 8
        k = code // 8
        return (((4 - T) * 134217728 + T * flip(1, min(268435456, own0(j, c) if l == 0 and k == 0 else valat0(j, c, vala(j, l, k), valb(j, l, k)))) if k < own else 536870912) if t == 4
            else mix(t, y0(k), y2(k) if T == 4 else 0) if t < T and k < n else 536870912)
    def mac(u: Nat, x: Nat) -> Nat:
        u0 = u % 67108864
        u1 = u // 67108864 % 67108864
        x0 = x % 2147483648
        x1 = x // 2147483648
        return u0 * x0 + (67108864 - u0) * (1073741824 - x0) + (u1 * x1 + (67108864 - u1) * (1073741824 - x1))
    def form(b: Nat) -> Nat:
        g = group(0, j, l, b)
        start = r0(g)
        @table(words(g))
        def two(t: Nat) -> Nat:
            return entry(b, 2 * t) + 2147483648 * entry(b, 2 * t + 1)
        def row(r: Nat) -> Nat:
            code = rowcode(r)
            u = code // 1048576
            lo = code // 1024 % 1024
            m = code % 1024
            return square(sum(mac(cw(u + t), two(lo + t)) for t in range(m)), m, rdv(r))
        return sum(row(start + r) for r in range(2 * words(g)))
    return sum(form(b) for b in range(4))
@table(7, 240000)
def pen0(j: Nat, c: Nat) -> Nat:
    return sum(part0(j, c, l) for l in range(103)) if c < nC(j) else 0

# ---- The scalar value function W that averages what is left of the penalties (untrusted). It has 8 more bits.
def source(j: Nat, c: Nat) -> Nat:
    return 256 * (own0(j, c) + charge(j, c) + 268435456 - valat0(j, c, vala(j, 0, 0), valb(j, 0, 0))) - pen0(j, c) // 1048576 - 1
def relax(j: Nat, c: Nat, w0: Nat, w1: Nat, w2: Nat, w3: Nat) -> Nat:
    low = min(min(w0, w1), min(w2, w3))
    def y(a: Nat) -> Nat:
        return min(((w0 if a == 0 else w1 if a == 1 else w2 if a == 2 else w3) - low) // 256, 6745)
    mine = (sum(plain(j, a) * y(a) for a in range(nT(j))) + 8388608) // 16777216
    def entry(b: Nat, i: Nat) -> Nat:
        t = et(j, b, i)
        return 536870912 if 0 < ek(j, b, i) else 536870912 - nT(j) * mine if t == 4 else (4 - nT(j)) * 134217728 + sum(flip(par(t, a), 134217728 + y(a)) for a in range(nT(j)))
    def mac(u: Nat, x: Nat) -> Nat:
        u0 = u % 67108864
        u1 = u // 67108864 % 67108864
        x0 = x % 2147483648
        x1 = x // 2147483648
        return u0 * x0 + (67108864 - u0) * (1073741824 - x0) + (u1 * x1 + (67108864 - u1) * (1073741824 - x1))
    def form(b: Nat) -> Nat:
        g = group(1, j, 0, b)
        start = r0(g)
        @table(words(g))
        def two(t: Nat) -> Nat:
            return entry(b, 2 * t) + 2147483648 * entry(b, 2 * t + 1)
        def row(r: Nat) -> Nat:
            code = rowcode(r)
            u = code // 1048576
            lo = code // 1024 % 1024
            m = code % 1024
            return square(sum(mac(cw(u + t), two(lo + t)) for t in range(m)), m, rdv(r))
        return sum(row(start + r) for r in range(2 * words(g)))
    return low + 256 * mine + source(j, c) - 68719476737 - sum(form(b) for b in range(4)) // 1048576
@table(20, 7 + 1, 240000)
def rounds(n: Nat, i: Nat, c: Nat) -> Nat:
    j = 7 - i
    return ((17592186044416 if n == 0 else (3 * rounds(n - 1, 7, c) + rounds(n - 1, 0, c)) // 4) if i == 0 else 0 if nC(j) <= c
        else relax(j, c, rounds(n, i - 1, dest(j, c, 0)), rounds(n, i - 1, dest(j, c, 1)), rounds(n, i - 1, dest(j, c, 2)), rounds(n, i - 1, dest(j, c, 3))))
def W(j: Nat, c: Nat) -> Nat:
    return rounds(20 - 1, (7 - j) % 7, c)
def first1(j: Nat, c: Nat, a: Nat) -> Nat:
    def w(b: Nat) -> Nat:
        return W(j + 1, dest(j, c, b))
    return 134217728 + min((w(a) - min(min(w(0), w(1)), min(w(2), w(3)))) // 256, 6745)
def own1(j: Nat, c: Nat) -> Nat:
    return 134217728 + (sum(plain(j, a) * (first1(j, c, a) - 134217728) for a in range(nT(j))) + 8388608) // 16777216
def valat1(j: Nat, c: Nat, u: Nat, d: Nat) -> Nat:
    return 134217728
@table(nC(0) + 1)
def worst(c: Nat) -> Nat:
    return 2 ** 60 if c == 0 else min(worst(c - 1), 68719476736 + rounds(20 - 1, 7, c - 1) - W(0, c - 1))
def rate(j: Nat) -> Real:
    return drift(5, j) / 16777216 + (worst(nC(0)) / 4294967296 - 16 if j == 0 else 0) - 0.000000001
# Left out here: 52 repetitive lines, which define part1.

def val0(j: Nat, c: Nat, l: Nat, k: Nat) -> Nat:
    return min(268435456, valat0(j, c, vala(j, l, k), valb(j, l, k)))
assert nC(7) == nC(0) and all(0 < ln(0, j, 0) and all(ln(1, j, l) == (1 if l == 0 else 0) and ln(0, j, l) <= 103 for l in range(103)) for j in range(7 + 1))  # fLen
assert all((l < ln(0, 0, k) and all(val0(7, c, l, k) == val0(0, c, k, l) for c in range(nC(0)))) if k < ln(0, 7, l) else ln(0, 0, k) <= l for l in range(103) for k in range(103))  # fTurn
assert all(W(7, c) == W(0, c) for c in range(nC(0)))  # fTurnW
@table(7, 240000)
def pen1(j: Nat, c: Nat) -> Nat:
    return sum(part1(j, c, l) for l in range(103)) if c < nC(j) else 0
assert all((real(min(268435456, first0(j, c, a))) - min(268435456, own0(j, c)) + val0(j, c, 0, 0) - val0(j + 1, dest(j, c, a), 0, 0) + min(268435456, first1(j, c, a)) - min(268435456, own1(j, c))) / 16777216
    + (real(W(j, c)) - W(j + 1, dest(j, c, a))) / 4294967296 + (real(pen0(j, c)) + pen1(j, c)) / 4503599627370496 + rate(j) <= gain(j, c, a)
    for j in range(7) for c in range(nC(j)) for a in range(nT(j)))  # fBellman
assert -1.470803 < show((sum(show(rate(j)) - show(kappa(j)) for j in range(7)) - (3 * 7 - 1)) * 2 / (2 * 7 - 1))  # fBound
```

The certificate's arrays, by value or by size: maps: 4 × 5 × 2 × 8192; mirrored: 4 × 8 × 27; mK: 7 × 4 × 3; mF = [[0, 2, 1, 3], [0, 2, 1, 3], [0, 1, 0, 0], [0, 2, 1, 3], [0, 2, 1, 3], [0, 2, 1, 3], [0, 2, 1, 3]]; nX = [524288, 2097152, 65536, 131072, 524288, 524288, 524288, 524288]; nQ = [9, 9, 3, 9, 9, 9, 9, 9]; nS = [23866, 52260, 19135, 33417, 23866, 23866, 23866, 23866]; nF = [4, 4, 2, 4, 1, 1, 1, 1]; Fo: 7 × 16 × 16; pn: 7 × 16 × 16; lam: 7 × 16 × 16 × 3; sym: 7 × 16 × 16 × 3; flp: 7 × 16 × 16 × 3; gs = [[0, 0, 1, 1], [0, 1, 0, 1], [0, 1, 0, 1], [0, 0, 1, 1], [0, 0, 0, 0], [0, 0, 0, 0], [0, 0, 0, 0]]; rule: 2097152; edge: 552982; edge0 = [0, 95464, 304504, 419314, 552982]; hom0 = [0, 4718592, 23592960, 23789568, 24969216]; ending: 23866; calm = [[3, 8], [5, 8], [1, 2], [7, 8]]; ms: 23866; into: 401314; into0: 4 × 52261; prN: 16; event: 7 × 16 × 16 × 3; classes: 22495872; class0 = [0, 22000, 44000, 72749, 102749, 124749, 150249, 0]; nC = [176000, 176000, 229992, 240000, 176000, 204000, 204000, 176000]; rev: 128; xor: 128 × 128; arc0 = [0, 44000, 88000, 202996, 262996, 306996, 357996, 408996]; arcto: 408996; arcshift: 408996; arccost: 408996; letter: 7 × 8 × 4; regauge: 7 × 8 × 4; wall: 256; rv: 256; change: 7 × 4 × 4 × 16; cost: 7 × 4 × 128 × 4; upd: 7 × 256 × 4; nR = [99, 91, 90, 97, 99, 99, 99]; psia: 7 × 103; psib: 7 × 103; ways: 4 × 16 × 48; pinned: 14 × 4 × 176000; pinning: 14 × 2; expected: 4 × 240000; drift: 6 × 7; plain: 7 × 4; ln: 2 × 8 × 103; rowcode: 59262; rdv: 59262; words: 8652; r0: 8653; inv0: 5769; invgroup: 679205; entrycode: 4200; mu: 7 × 4 × 150; secs: 721; valas: 84872; valbs: 84872; wordpiece0: 5466; wordpiece1: 5466; piece0: 8947; piece1: 8947; piece2: 8947; piece3: 8947; piece4: 8947; inputs0: 51720; inputs1: 51720; inputs2: 51720; outputs0: 33903; outputs1: 33903; outputs2: 33903; outputs3: 33903; cw: 565394.

The calls to `show` printed:

```text
[0.001724499108144142377525035 +/- 1.22e-28]
[1.571302399203421711921692 +/- 1.06e-25]
[0.0006812046617885691763841316 +/- 1.62e-29]
[1.841926335288452148437500 +/- 3e-29]
[0.0008021740422899661973500921 +/- 3.40e-29]
[0.9545571198000183105468750 +/- 3e-30]
[0.001060390781254435478119660 +/- 8.05e-29]
[1.488923310233520507812500 +/- 3e-29]
[4.722710992663780621461560e-5 +/- 1.37e-32]
[1.509458660079406738281250 +/- 3e-29]
[4.658505641524057384120339e-5 +/- 2.24e-30]
[1.530216394854949951171875 +/- 3e-29]
[4.141373797237073853616748e-5 +/- 4.93e-30]
[1.547799884272979736328125 +/- 3e-29]
[-1.470802983194621885822793 +/- 7.53e-26]
```

## Proof

Comments that start with `-->` or `/->` are Lean's own output: what is new in the first goal and its hypotheses before the next tactic, apart from very long entries. In them, … is a subterm that hasn't changed since that goal or hypothesis was last shown.

```lean
/-! The assertions of numerics.py, by the names in its comments. -/
theorem EA.fP (F : Facts) : type_of% F.1 := F.1
theorem EA.fS (F : Facts) : type_of% F.2.1 := F.2.1
theorem EA.fX (F : Facts) : type_of% F.2.2.1 := F.2.2.1
theorem EA.fHom (F : Facts) : type_of% F.2.2.2.1 := F.2.2.2.1
theorem EA.fOne (F : Facts) : type_of% F.2.2.2.2.1 := F.2.2.2.2.1
theorem EA.fMq (F : Facts) : type_of% F.2.2.2.2.2.1 := F.2.2.2.2.2.1
theorem EA.fMh (F : Facts) : type_of% F.2.2.2.2.2.2.1 := F.2.2.2.2.2.2.1
theorem EA.fPos (F : Facts) : type_of% F.2.2.2.2.2.2.2.1 := F.2.2.2.2.2.2.2.1

-- Left out here: 23 repetitive declarations (fH, fPs, fLaw0, …, fBound).
noncomputable section
namespace EA
open Numerics Finset

def sg (n : ℕ) : ℝ := (-1) ^ n
lemma sg_add (a b : ℕ) : sg (a + b) = sg a * sg b := pow_add _ _ _
lemma sg_eq (n : ℕ) : sg n = if n % 2 = 0 then 1 else -1 := by
  simp [sg, neg_one_pow_eq_ite, Nat.even_iff]
lemma sg_congr {a b : ℕ} (h : a % 2 = b % 2) : sg a = sg b := by rw [sg_eq, sg_eq, h]
lemma sg_or (n : ℕ) : sg n = 1 ∨ sg n = -1 := neg_one_pow_eq_or ℝ n
lemma sg_sq (n : ℕ) : sg n ^ 2 = 1 := by rcases sg_or n with h | h <;> simp [h]
lemma xo_lt (a b : ℕ) : xo a b < 4 := by unfold xo; omega
lemma sg_xo {s a b : ℕ} (hs : s < 4) (ha : a < 4) (hb : b < 4) :
    sg (par s (xo a b)) = sg (par s a) * sg (par s b) := by
  have : ∀ s < 4, ∀ a < 4, ∀ b < 4, par s (xo a b) % 2 = (par s a + par s b) % 2 := by decide
  rw [← sg_add]; /-> ⊢ sg (par s (xo a b)) = sg (par s a + par s b) -/ exact sg_congr (this s hs a ha b hb)

def re (v : ℕ) : ℝ := ((v : ℝ) - 134217728) / 16777216
lemma flip_eq (b v : ℕ) : Numerics.flip b v = if b % 2 = 0 then v else 268435456 - v := by
  rcases Nat.mod_two_eq_zero_or_one b with h | h <;> simp [Numerics.flip, h]
lemma flip_le (b : ℕ) {v : ℕ} (h : v ≤ 268435456) : Numerics.flip b v ≤ 268435456 := by
  rw [flip_eq]; /-> ⊢ (if b % 2 = 0 then v else 268435456 - v) ≤ 268435456 -/ split_ifs <;> omega
lemma cast_flip (b : ℕ) {v : ℕ} (h : v ≤ 268435456) :
    (Numerics.flip b v : ℝ) = 134217728 + 16777216 * (sg b * re v) := by
  rw [flip_eq, re, sg_eq]; split_ifs
  --> h✝ : b % 2 = 0  ⊢ ↑v = 134217728 + 16777216 * (1 * ((↑v - 134217728) / 16777216))
  · ring
  --> h✝ : ¬b % 2 = 0  ⊢ ↑(268435456 - v) = 134217728 + 16777216 * (-1 * ((↑v - 134217728) / 16777216))
  · rw [Nat.cast_sub h]; push_cast; /-> ⊢ 268435456 - ↑v = 134217728 + 16777216 * (-1 * ((↑v - 134217728) / 16777216)) -/ ring
lemma re_flip (b : ℕ) {v : ℕ} (h : v ≤ 268435456) : re (Numerics.flip b v) = sg b * re v := by
  rw [re, cast_flip b h]; /-> ⊢ (134217728 + 16777216 * (sg b * re v) - 134217728) / 16777216 = sg b * re v -/ ring

def quad (n : ℕ) (M : ℕ → ℕ → ℝ) (x : ℕ → ℝ) : ℝ := ∑ i ∈ range n, ∑ k ∈ range n, x i * M i k * x k
lemma quad_smul (n M) (a : ℝ) (x : ℕ → ℝ) : quad n M (fun i => a * x i) = a ^ 2 * quad n M x := by
  simp only [quad, mul_sum]; /-> ⊢ ∑ x_1 ∈ range n, ∑ x_2 ∈ range n, a * x x_1 * M x_1 x_2 * (a * x x_2) = ∑ x_1 ∈ range n, ∑ i ∈ range n, a ^ 2 * (x x_1 * M x_1 i * x i) -/ exact sum_congr rfl fun _ _ => sum_congr rfl fun _ _ => by ring
lemma quad_add (n) (M N : ℕ → ℕ → ℝ) (x) : quad n (fun i k => M i k + N i k) x = quad n M x + quad n N x := by
  simp only [quad, mul_add, add_mul, sum_add_distrib]
lemma quad_sub (n) (M N : ℕ → ℕ → ℝ) (x) : quad n (fun i k => M i k - N i k) x = quad n M x - quad n N x := by
  simp only [quad, mul_sub, sub_mul, sum_sub_distrib]
lemma quad_diag (n) (d x : ℕ → ℝ) : quad n (fun i k => if i = k then d i else 0) x = ∑ i ∈ range n, x i * d i * x i :=
  sum_congr rfl fun i hi => by simp only [mul_ite, ite_mul, mul_zero, zero_mul, sum_ite_eq, hi, if_true]
lemma quad_sum (n m) (M : ℕ → ℕ → ℕ → ℝ) (x) :
    quad n (fun i k => ∑ l ∈ range m, M l i k) x = ∑ l ∈ range m, quad n (M l) x := by
  induction m with
  | zero => simp [quad]
  | succ m ih => simp only [sum_range_succ, quad_add, ih]
lemma sum_cut {m n : ℕ} (h : m ≤ n) (f : ℕ → ℝ) : ∑ i ∈ range n, (if i < m then f i else 0) = ∑ i ∈ range m, f i := by
  rw [← sum_filter]; congr 1; ext i; simp; omega
lemma quad_cut {m n : ℕ} (h : m ≤ n) (a : ℝ) (M : ℕ → ℕ → ℝ) (x) :
    quad n (fun i k => if i < m ∧ k < m then a * M i k else 0) x = a * quad m M x := by
  simp only [quad, mul_sum]; rw [← sum_cut h]
  --> ⊢ ∑ x_1 ∈ range n, ∑ x_2 ∈ range n, (x x_1 * if x_1 < m ∧ x_2 < m then a * M x_1 x_2 else 0) * x x_2 = ∑ i ∈ range n, if i < m then ∑ i_1 ∈ range m, a * (x i * M i i_1 * x i_1) else 0
  refine sum_congr rfl fun i _ => ?_
  --> i : ℕ;  x✝ : i ∈ range n
  --> ⊢ ∑ x_1 ∈ range n, (x i * if i < m ∧ x_1 < m then a * M i x_1 else 0) * x x_1 = …
  by_cases hi : i < m
  --> hi : i < m
  · rw [if_pos hi, ← sum_cut h]; refine sum_congr rfl fun k _ => ?_
    --> k : ℕ;  x✝ : k ∈ range n
    --> ⊢ (x i * if i < m ∧ k < m then a * M i k else 0) * x k = if k < m then a * (x i * M i k * x k) else 0
    simp only [hi, true_and]; /-> ⊢ (x i * if k < m then a * M i k else 0) * x k = if k < m then a * (x i * M i k * x k) else 0 -/ split_ifs <;> ring
  --> hi : ¬i < m
  · simp [hi]

lemma psd_blocks (n : ℕ) (P S : ℕ → ℕ → ℝ) (Q : ℕ → ℝ)
    (h : psd (n + n) fun i k => if i < n then (if k < n then P i k else if i = k - n then Q i else 0)
      else (if k < n then 0 else S (i - n) (k - n))) (x y : ℕ → ℝ) :
    0 ≤ quad n P x + ∑ i ∈ range n, x i * Q i * y i + quad n S y := by
  refine (h fun i => if i < n then x i else y (i - n)).trans (le_of_eq ?_)
  --> ⊢ (∑ i ∈ range (n + n), ∑ j ∈ range (n + n), (if i < n then x i else y (i - n)) * (fun i k => if i < n then if k < n then P i k else if i = k - n then Q i else 0 else if k < n then 0 else S (i - n) (k - n)) i j * if j < n then x j else y (j - n)) = …
  simp only [sum_range_add, quad]
  rw [← sum_add_distrib (f := fun i => ∑ k ∈ range n, x i * P i k * x k)]
  congr 1 <;> refine sum_congr rfl fun i hi => ?_ <;> have hi := mem_range.1 hi
  --> i : ℕ;  hi✝ : i ∈ range n;  hi : i < n  ⊢ (long)
  · congr 1
    --> ⊢ (∑ x_1 ∈ range n, ((if i < n then x i else y (i - n)) * if i < n then if x_1 < n then P i x_1 else if i = x_1 - n then Q i else 0 else if x_1 < n then 0 else S (i - n) (x_1 - n)) * if x_1 < n then x x_1 else y (x_1 - n)) = ∑ k ∈ range n, x i * P i k * x k
    · exact sum_congr rfl fun k hk => by simp [hi, mem_range.1 hk]
    --> ⊢ (∑ x_1 ∈ range n, ((if i < n then x i else y (i - n)) * if i < n then if n + x_1 < n then P i (n + x_1) else if i = n + x_1 - n then Q i else 0 else if n + x_1 < n then 0 else S (i - n) (n + x_1 - n)) * if n + x_1 < n then x (n + x_1) else y (n + x_1 - n)) = x i * Q i * y i
    · simp [hi]
  --> i : ℕ;  hi✝ : i ∈ range n;  hi : i < n  ⊢ (long)
  · rw [sum_eq_zero fun k hk => by simp [mem_range.1 hk]]; /-> ⊢ (0 + ∑ x_1 ∈ range n, ((if n + i < n then x (n + i) else y (n + i - n)) * if n + i < n then if n + x_1 < n then P (n + i) (n + x_1) else if n + i = n + x_1 - n then Q (n + i) else 0 else if n + x_1 < n then 0 else S (n + i - n) (n + x_1 - n)) * if n + x_1 < n then x (n + x_1) else y (n + x_1 - n)) = ∑ k ∈ range n, y i * S i k * y k -/ simp

def mac (u x : ℕ) : ℕ := u % 67108864 * (x % 2147483648) + (67108864 - u % 67108864) * (1073741824 - x % 2147483648)
  + (u / 67108864 % 67108864 * (x / 2147483648) + (67108864 - u / 67108864 % 67108864) * (1073741824 - x / 2147483648))
def row (e : ℕ → ℕ) (r : ℕ) : ℕ :=
  ∑ t ∈ range (rn r), mac (cw (rat r + t)) (e (2 * (rlo r + t)) + 2147483648 * e (2 * (rlo r + t) + 1))
def form (g : ℕ) (e : ℕ → ℕ) : ℕ := ∑ r ∈ range (2 * words g), square (row e (r0 g + r)) (rn (r0 g + r)) (rdv (r0 g + r))

lemma sum_pairs (n : ℕ) (f : ℕ → ℝ) : ∑ i ∈ range (2 * n), f i = ∑ t ∈ range n, (f (2 * t) + f (2 * t + 1)) := by
  induction n with
  | zero => simp
  | succ n ih => rw [Nat.mul_succ]; simp only [sum_range_succ, ih, add_assoc]

lemma row_eq (e : ℕ → ℕ) (r n : ℕ) (hn : rlo r + rn r ≤ n) (he : ∀ i < 2 * n, e i ≤ 1073741824) :
    ∑ i ∈ range (2 * n), coef r i * (e i - 536870912) = ((row e r : ℝ) - rn r * 72057594037927936) / rdv r := by
  rw [sum_pairs, ← sum_subset (s₁ := Ico (rlo r) (rlo r + rn r)) (fun i hi => by simp at hi ⊢; /-> i : ℕ;  hi : rlo r ≤ i ∧ i < rlo r + rn r  ⊢ i < n -/ omega),
    sum_Ico_eq_sum_range, Nat.add_sub_cancel_left]
  --> ⊢ ∑ k ∈ range (rn r), (coef r (2 * (rlo r + k)) * (↑(e (2 * (rlo r + k))) - 536870912) + coef r (2 * (rlo r + k) + 1) * (↑(e (2 * (rlo r + k) + 1)) - 536870912)) = …
  · rw [row, Nat.cast_sum, show (rn r : ℝ) * 72057594037927936 = ∑ _t ∈ range (rn r), 72057594037927936 by simp,
      ← sum_sub_distrib, sum_div]
    --> ⊢ … = ∑ i ∈ range (rn r), (↑(mac (cw (rat r + i)) (e (2 * (rlo r + i)) + 2147483648 * e (2 * (rlo r + i) + 1))) - 72057594037927936) / ↑(rdv r)
    refine sum_congr rfl fun t ht => ?_
    --> t : ℕ;  ht : t ∈ range (rn r)
    --> ⊢ coef r (2 * (rlo r + t)) * (↑(e (2 * (rlo r + t))) - 536870912) + coef r (2 * (rlo r + t) + 1) * (↑(e (2 * (rlo r + t) + 1)) - 536870912) = (↑(mac (cw (rat r + t)) (e (2 * (rlo r + t)) + 2147483648 * e (2 * (rlo r + t) + 1))) - 72057594037927936) / ↑(rdv r)
    have ht := mem_range.1 ht
    --> ht : t < rn r
    have h0 := he (2 * (rlo r + t)) (by omega)
    --> h0 : e (2 * (rlo r + t)) ≤ 1073741824
    have h1 := he (2 * (rlo r + t) + 1) (by omega)
    --> h1 : e (2 * (rlo r + t) + 1) ≤ 1073741824
    generalize e (2 * (rlo r + t)) = a at *
    --> a : ℕ;  h0 : a ≤ 1073741824
    --> ⊢ coef r (2 * (rlo r + t)) * (↑a - 536870912) + … = (↑(mac (cw (rat r + t)) (a + …)) - 72057594037927936) / ↑(rdv r)
    generalize e (2 * (rlo r + t) + 1) = b at *
    --> b : ℕ;  h1 : b ≤ 1073741824
    --> ⊢ … + coef r (2 * (rlo r + t) + 1) * (↑b - 536870912) = (↑(mac (cw (rat r + t)) (a + 2147483648 * b)) - 72057594037927936) / ↑(rdv r)
    rw [coef, coef, if_pos (by omega), if_pos (by omega), mac, show 2 * (rlo r + t) / 2 - rlo r = t by omega,
      show (2 * (rlo r + t) + 1) / 2 - rlo r = t by omega, show 2 * (rlo r + t) % 2 = 0 by omega,
      show (2 * (rlo r + t) + 1) % 2 = 1 by omega, show (a + 2147483648 * b) % 2147483648 = a by omega,
      show (a + 2147483648 * b) / 2147483648 = b by omega, pow_zero, pow_one, Nat.div_one]
    --> ⊢ 2 * (↑(cw (rat r + t) % 67108864) - 33554432) / ↑(rdv r) * (↑a - 536870912) + 2 * (↑(cw (rat r + t) / 67108864 % 67108864) - 33554432) / ↑(rdv r) * (↑b - 536870912) = (↑(cw (rat r + t) % 67108864 * a + (67108864 - cw (rat r + t) % 67108864) * (1073741824 - a) + (cw (rat r + t) / 67108864 % 67108864 * b + (67108864 - cw (rat r + t) / 67108864 % 67108864) * (1073741824 - b))) - 72057594037927936) / ↑(rdv r)
    have h2 : cw (rat r + t) % 67108864 ≤ 67108864 := by omega
    have h3 : cw (rat r + t) / 67108864 % 67108864 ≤ 67108864 := by omega
    simp only [Nat.cast_add, Nat.cast_mul, Nat.cast_sub h0, Nat.cast_sub h1, Nat.cast_sub h2, Nat.cast_sub h3, Nat.cast_ofNat]
    --> ⊢ … = (↑(cw (rat r + t) % 67108864) * ↑a + (67108864 - ↑(cw (rat r + t) % 67108864)) * (1073741824 - ↑a) + (↑(cw (rat r + t) / 67108864 % 67108864) * ↑b + (67108864 - ↑(cw (rat r + t) / 67108864 % 67108864)) * (1073741824 - ↑b)) - 72057594037927936) / ↑(rdv r)
    ring
  --> ⊢ ∀ x ∈ range n, x ∉ Ico (rlo r) (rlo r + rn r) → coef r (2 * x) * (↑(e (2 * x)) - 536870912) + coef r (2 * x + 1) * (↑(e (2 * x + 1)) - 536870912) = 0
  · intro t _ ht
    --> t : ℕ;  a✝ : t ∈ range n;  ht : t ∉ Ico (rlo r) (rlo r + rn r)
    --> ⊢ coef r (2 * t) * (↑(e (2 * t)) - 536870912) + coef r (2 * t + 1) * (↑(e (2 * t + 1)) - 536870912) = 0
    rw [mem_Ico] at ht
    --> ht : ¬(rlo r ≤ t ∧ t < rlo r + rn r)
    rw [coef, coef, if_neg (by omega), if_neg (by omega)]; /-> ⊢ 0 * (↑(e (2 * t)) - 536870912) + 0 * (↑(e (2 * t + 1)) - 536870912) = 0 -/ ring

lemma square_ge (t n d : ℕ) (hd : 0 < d) : (((t : ℝ) - n * 72057594037927936) / d) ^ 2 ≤ square t n d := by
  have h := Nat.lt_mul_div_succ ((t - n * 72057594037927936) + (n * 72057594037927936 - t)) hd
  --> h : t - n * 72057594037927936 + (n * 72057594037927936 - t) < d * ((t - n * 72057594037927936 + (n * 72057594037927936 - t)) / d + 1)
  simp only [square]
  --> ⊢ … ≤ ↑(((t - n * 72057594037927936 + (n * 72057594037927936 - t)) / d + 1) * ((t - n * 72057594037927936 + (n * 72057594037927936 - t)) / d + 1))
  generalize ((t - n * 72057594037927936) + (n * 72057594037927936 - t)) / d + 1 = u at h ⊢
  --> u : ℕ;  h : t - n * 72057594037927936 + (n * 72057594037927936 - t) < d * u
  --> ⊢ ((↑t - ↑n * 72057594037927936) / ↑d) ^ 2 ≤ ↑(u * u)
  have h1 : (t : ℝ) ≤ n * 72057594037927936 + d * u := by exact_mod_cast (by omega : t ≤ n * 72057594037927936 + d * u)
  have h2 : (n : ℝ) * 72057594037927936 ≤ t + d * u := by exact_mod_cast (by omega : n * 72057594037927936 ≤ t + d * u)
  have hd : (0 : ℝ) < d := by exact_mod_cast hd
  rw [Nat.cast_mul, ← sq]
  --> ⊢ ((↑t - ↑n * 72057594037927936) / ↑d) ^ 2 ≤ ↑u ^ 2
  exact sq_le_sq' (by rw [le_div_iff₀ hd]; linarith) (by rw [div_le_iff₀ hd]; /-> ⊢ ↑t - ↑n * 72057594037927936 ≤ ↑u * ↑d -/ linarith)

lemma form_ge (F : Facts) {v j l b : ℕ} (hv : v < 3) (hj : j < 7) (hl : l < 103) (hb : b < 4) (e : ℕ → ℕ)
    (he : ∀ i < 2 * words (group v j l b), e i ≤ 1073741824) :
    quad (2 * words (group v j l b)) (CC (group v j l b)) (fun i => e i - 536870912) ≤ form (group v j l b) e / 4503599627370496 := by
  have hr := fRows F (group v j l b) (by unfold Numerics.group; /-> ⊢ ((v * 7 + j) * 103 + l) * 4 + b < 12 * 7 * 103 -/ omega)
  --> hr : ∀ r < 2 * words (group v j l b), 0 < rdv (r0 (group v j l b) + r) ∧ rlo (r0 (group v j l b) + r) + rn (r0 (group v j l b) + r) ≤ words (group v j l b)
  generalize group v j l b = g at *
  --> g : ℕ;  he : ∀ i < 2 * words g, e i ≤ 1073741824
  --> hr : ∀ r < 2 * words g, 0 < rdv (r0 g + r) ∧ rlo (r0 g + r) + rn (r0 g + r) ≤ words g
  --> ⊢ (quad (2 * words g) (CC g) fun i => ↑(e i) - 536870912) ≤ ↑(form g e) / 4503599627370496
  have : CC g = fun i k => ∑ r ∈ range (2 * words g), coef (r0 g + r) i * coef (r0 g + r) k / 4503599627370496 := by
    ext i k; rw [CC, sum_div]; refine sum_congr rfl fun r _ => ?_; /-> i k r : ℕ;  x✝ : r ∈ range (2 * words g)  ⊢ (if coef (r0 g + r) i = 0 then 0 else …) / 4503599627370496 = coef (r0 g + r) i * coef (r0 g + r) k / 4503599627370496 -/ split_ifs with h <;> simp [h]
  rw [this, quad_sum, form, Nat.cast_sum, sum_div]
  --> ⊢ (∑ l ∈ range (2 * words g), quad (2 * words g) (fun i k => coef (r0 g + l) i * coef (r0 g + l) k / 4503599627370496) fun i => ↑(e i) - 536870912) ≤ ∑ i ∈ range (2 * words g), ↑(square (row e (r0 g + i)) (rn (r0 g + i)) (rdv (r0 g + i))) / 4503599627370496
  refine sum_le_sum fun r h => ?_
  --> r : ℕ;  h : r ∈ range (2 * words g)
  --> ⊢ (quad (2 * words g) (fun i k => coef (r0 g + r) i * coef (r0 g + r) k / 4503599627370496) fun i => ↑(e i) - 536870912) ≤ ↑(square (row e (r0 g + r)) (rn (r0 g + r)) (rdv (r0 g + r))) / 4503599627370496
  obtain ⟨h1, h2⟩ := hr r (mem_range.1 h)
  --> h1 : 0 < rdv (r0 g + r);  h2 : rlo (r0 g + r) + rn (r0 g + r) ≤ words g
  refine le_trans (le_of_eq ?_) (div_le_div_of_nonneg_right (square_ge _ _ _ h1) (by norm_num))
  --> ⊢ … = ((↑(row e (r0 g + r)) - ↑(rn (r0 g + r)) * 72057594037927936) / ↑(rdv (r0 g + r))) ^ 2 / 4503599627370496
  rw [← row_eq e _ _ h2 he, sq, sum_mul_sum]; simp only [quad, sum_div]
  --> ⊢ ∑ x ∈ range (2 * words g), ∑ x_1 ∈ range (2 * words g), (↑(e x) - 536870912) * (coef (r0 g + r) x * coef (r0 g + r) x_1 / 4503599627370496) * (↑(e x_1) - 536870912) = ∑ x ∈ range (2 * words g), ∑ i ∈ range (2 * words g), coef (r0 g + r) x * (↑(e x) - 536870912) * (coef (r0 g + r) i * (↑(e i) - 536870912)) / 4503599627370496
  exact sum_congr rfl fun _ _ => sum_congr rfl fun _ _ => by ring

/-! ## The seam functions -/

def pr (w : ℕ) : ℝ := wt w / den4
lemma den4_pos : 0 < den4 := by unfold den4; /-> ⊢ 0 < 5 ^ 4 -/ positivity
lemma wt_nonneg (w) : 0 ≤ wt w := prod_nonneg fun b _ => by split_ifs <;> norm_num
lemma pr_nonneg (w) : 0 ≤ pr w := div_nonneg (wt_nonneg w) den4_pos.le
lemma pr_sum : ∑ w ∈ range 16, pr w = 1 := by norm_num [pr, wt, den4, bit, sum_range_succ, prod_range_succ]
lemma nj_lt (j) : nj j < 7 := by unfold nj; /-> ⊢ (j + 1) % 7 < 7 -/ omega

/-- The chance that the pending guesses are right. -/
def ch (j s p : ℕ) : ℝ := hI j s p / hs
/-- The mean over the couplings of step `j`, and the sum over its guess. -/
def avg (j s p : ℕ) (G : ℕ → ℕ → ℕ → ℕ → ℝ) : ℝ :=
  ∑ w ∈ range 16, ∑ K ∈ range (nK j), pr w * G w K (nx j s (Fo j p w) K) (pn j p w)

lemma avg_congr {j s p} {G G' : ℕ → ℕ → ℕ → ℕ → ℝ} (h : ∀ w < 16, ∀ K < nK j, ∀ s p, G w K s p = G' w K s p) :
    avg j s p G = avg j s p G' :=
  sum_congr rfl fun w hw => sum_congr rfl fun K hK => by rw [h w (mem_range.1 hw) K (mem_range.1 hK)]
lemma avg_add (j s p) (G G' : ℕ → ℕ → ℕ → ℕ → ℝ) :
    avg j s p (fun w K s p => G w K s p + G' w K s p) = avg j s p G + avg j s p G' := by
  simp only [avg, mul_add, sum_add_distrib]
lemma avg_mul (j s p) (G : ℕ → ℕ → ℕ → ℕ → ℝ) (a : ℝ) : avg j s p (fun w K s p => G w K s p * a) = avg j s p G * a := by
  simp only [avg, sum_mul, mul_assoc]
lemma avg_sum (j s p n) (G : ℕ → ℕ → ℕ → ℕ → ℕ → ℝ) :
    avg j s p (fun w K s p => ∑ l ∈ range n, G l w K s p) = ∑ l ∈ range n, avg j s p (G l) := by
  induction n with
  --> ⊢ (avg j s p fun w K s p => ∑ l ∈ range 0, G l w K s p) = ∑ l ∈ range 0, avg j s p (G l)
  | zero => simp [avg]
  --> ih : (avg j s p fun w K s p => ∑ l ∈ range n, G l w K s p) = ∑ l ∈ range n, avg j s p (G l)
  --> ⊢ (avg j s p fun w K s p => ∑ l ∈ range (n + 1), G l w K s p) = ∑ l ∈ range (n + 1), avg j s p (G l)
  | succ n ih => simp only [sum_range_succ, avg_add, ih]

section
variable (F : Facts) {j s p : ℕ} (hj : j < 7) (hS : s < nS j) (hp : p < 16)
include F hj hS hp
lemma nx_lt {w K} (hw : w < 16) (hK : K < nK j) : nx j s (Fo j p w) K < nS (nj j) :=
  (fS F j hj s hS _ (fP F j hj p hp w hw).1 K hK).1
lemma ch_zero : ch j 0 p = 0 := by rw [ch, (fH F j hj s hS p hp).2.1, zero_div]
lemma ch_pos (h : s ≠ 0) : 0 < ch j s p := div_pos ((fH F j hj s hS p hp).2.2.resolve_left h) (fPos F).1
lemma ch_nonneg : 0 ≤ ch j s p := by
  by_cases h : s = 0
  --> h : s = 0
  · rw [h, ch_zero F hj hS hp]
  --> h : ¬s = 0
  · exact (ch_pos F hj hS hp h).le
lemma avg_ch : avg j s p (fun _ _ s p => ch (nj j) s p) = ch j s p := by
  have := (fH F j hj s hS p hp).1
  --> this : ∑ w ∈ range 16, wt w * ∑ K ∈ range (nK j), hI (nj j) (nx j s (Fo j p w) K) (pn j p w) = den4 * hI j s p
  rw [ch, ← mul_div_cancel_left₀ (hI j s p) den4_pos.ne', ← this]
  --> ⊢ … = (∑ w ∈ range 16, wt w * ∑ K ∈ range (nK j), hI (nj j) (nx j s (Fo j p w) K) (pn j p w)) / den4 / hs
  simp only [avg, mul_sum, sum_div, pr, ch]
  --> ⊢ ∑ w ∈ range 16, ∑ K ∈ range (nK j), wt w / den4 * (… / hs) = ∑ x ∈ range 16, ∑ i ∈ range (nK j), wt x * hI (nj j) (nx j s (Fo j p x) i) (pn j p x) / den4 / hs
  exact sum_congr rfl fun _ _ => sum_congr rfl fun _ _ => by ring
lemma Psi_zero {k} (hk : k < 103) : Psi j k 0 p = 0 := by
  unfold Psi; split_ifs
  --> h✝ : k = 0  ⊢ hI j 0 p / hs = 0
  · exact ch_zero F hj hS hp
  --> h✝ : ¬k = 0  ⊢ (↑(psi j 0 p k) - 134217728) / 16777216 = 0
  · rw [((fPsi F j hj 0 (by omega) p hp).2 k hk).2.resolve_left (by omega)]; /-> ⊢ (↑134217728 - 134217728) / 16777216 = 0 -/ norm_num
lemma Psi_near {k} (hk : k < 103) :
    psi j s p k ≤ 268435456 ∧ |Psi j k s p * 16777216 - (psi j s p k - 134217728)| ≤ 1 := by
  have := fPsi F j hj s hS p hp
  --> this : |hI j s p / hs * 16777216 - (↑(psi j s p 0) - 134217728)| ≤ 1 ∧ ∀ k < 103, psi j s p k ≤ 268435456 ∧ (0 < s ∨ psi j s p k = 134217728)
  refine ⟨(this.2 k hk).1, ?_⟩
  --> ⊢ |Psi j k s p * 16777216 - (↑(psi j s p k) - 134217728)| ≤ 1
  unfold Psi; split_ifs with h
  --> h : k = 0  ⊢ |hI j s p / hs * 16777216 - (↑(psi j s p k) - 134217728)| ≤ 1
  · rw [h]; /-> ⊢ |hI j s p / hs * 16777216 - (↑(psi j s p 0) - 134217728)| ≤ 1 -/ exact this.1
  --> h : ¬k = 0  ⊢ |(↑(psi j s p k) - 134217728) / 16777216 * 16777216 - (↑(psi j s p k) - 134217728)| ≤ 1
  · simp
end

/-- A seam function of this step (`t = 4`), or the mean of one of the next step against a character of the symbol. -/
def X (j s p t k : ℕ) : ℝ := if t = 4 then Psi j k s p else
  avg j s p fun w K s' p' => sg (par t (Numerics.sym j p w K) + par (sec (nj j) k) (flp j p w K)) * Psi (nj j) k s' p'
def term (j s p t k w K : ℕ) : ℕ := event j p w K / 16 *
  Numerics.flip (par t (event j p w K % 4) + par (sec (nj j) k) (event j p w K / 4 % 4)) (psi (nj j) (nx j s (Fo j p w) K) (pn j p w) k)
def mass (j p a : ℕ) : ℕ := ∑ o ∈ range (16 * nK j),
  if event j p (o % 16) (o / 16) % 4 = a then event j p (o % 16) (o / 16) / 16 * 268435456 else 0
def share (j s p i : ℕ) : ℕ := ∑ o ∈ range (16 * nK j), if event j p (o % 16) (o / 16) % 4 = i % 4 then
  event j p (o % 16) (o / 16) / 16 * Numerics.flip (par (sec (nj j) (i / 4)) (event j p (o % 16) (o / 16) / 4 % 4))
    (psi (nj j) (nx j s (Fo j p (o % 16)) (o / 16)) (pn j p (o % 16)) (i / 4)) else 0
def XN (j s p t k : ℕ) : ℕ := if t = 4 then 402653184 + psi j s p k else (4 - nK j) * 134217728 +
  (∑ a ∈ range 4, if par t a % 2 = 0 then share j s p (4 * k + a) else mass j p a - share j s p (4 * k + a)) / 17179869184
lemma spread_eq (j s p) : spread j s p = ∑ b ∈ range 4, form (group 2 j 0 b) fun i => XN j s p (et j b i) (ek j b i) := by
  simp only [spread, form, row, mac, XN, share, mass, psi, rat, rlo, rn]; try rfl

lemma sum_sixteen (n : ℕ) (f : ℕ → ℕ → ℕ) : ∑ K ∈ range n, ∑ w ∈ range 16, f w K = ∑ o ∈ range (16 * n), f (o % 16) (o / 16) := by
  induction n with
  --> ⊢ ∑ K ∈ range 0, ∑ w ∈ range 16, f w K = ∑ o ∈ range (16 * 0), f (o % 16) (o / 16)
  | zero => simp
  | succ n ih =>
    --> ih : ∑ K ∈ range n, ∑ w ∈ range 16, f w K = ∑ o ∈ range (16 * n), f (o % 16) (o / 16)
    --> ⊢ ∑ K ∈ range (n + 1), ∑ w ∈ range 16, f w K = ∑ o ∈ range (16 * (n + 1)), f (o % 16) (o / 16)
    rw [sum_range_succ _ n, Nat.mul_succ, sum_range_add _ (16 * n), ih]
    --> ⊢ ∑ o ∈ range (16 * n), f (o % 16) (o / 16) + ∑ w ∈ range 16, f w n = ∑ x ∈ range (16 * n), f (x % 16) (x / 16) + ∑ x ∈ range 16, f ((16 * n + x) % 16) ((16 * n + x) / 16)
    exact congrArg _ (sum_congr rfl fun w hw => by have := mem_range.1 hw; /-> w : ℕ;  hw : w ∈ range 16;  this : w < 16  ⊢ f w n = f ((16 * n + w) % 16) ((16 * n + w) / 16) -/ congr 1 <;> omega)

lemma shares_eq {j s p k : ℕ} (t : ℕ) (h : ∀ w < 16, ∀ K < nK j, psi (nj j) (nx j s (Fo j p w) K) (pn j p w) k ≤ 268435456) :
    (∑ a ∈ range 4, if par t a % 2 = 0 then share j s p (4 * k + a) else mass j p a - share j s p (4 * k + a)) =
      ∑ K ∈ range (nK j), ∑ w ∈ range 16, term j s p t k w K := by
  trans ∑ a ∈ range 4, ∑ o ∈ range (16 * nK j), if event j p (o % 16) (o / 16) % 4 = a then term j s p t k (o % 16) (o / 16) else 0
  --> ⊢ … = ∑ a ∈ range 4, ∑ o ∈ range (16 * nK j), if event j p (o % 16) (o / 16) % 4 = a then term j s p t k (o % 16) (o / 16) else 0
  · refine sum_congr rfl fun a ha => ?_
    --> a : ℕ;  ha : a ∈ range 4  ⊢ (if par t a % 2 = 0 then share j s p (4 * k + a) else …) = …
    have ha := mem_range.1 ha
    --> ha : a < 4
    have h := fun o (ho : o ∈ range (16 * nK j)) => h (o % 16) (by omega) (o / 16) (by have := mem_range.1 ho; /-> o : ℕ;  ho : o ∈ range (16 * nK j);  this : o < 16 * nK j  ⊢ o / 16 < nK j -/ omega)
    --> h : ∀ o ∈ range (16 * nK j), psi (nj j) (nx j s (Fo j p (o % 16)) (o / 16)) (pn j p (o % 16)) k ≤ 268435456
    rw [share, show (4 * k + a) / 4 = k by omega, show (4 * k + a) % 4 = a by omega, mass, ← sum_tsub_distrib]
    · split_ifs with e <;> refine sum_congr rfl fun o ho => ?_ <;> have := h o ho <;> split_ifs with m <;> try rfl
      --> e : par t a % 2 = 0;  o : ℕ;  ho : o ∈ range (16 * nK j)
      --> this : psi (nj j) (nx j s (Fo j p (o % 16)) (o / 16)) (pn j p (o % 16)) k ≤ 268435456
      --> m : event j p (o % 16) (o / 16) % 4 = a
      --> ⊢ event j p (o % 16) (o / 16) / 16 * Numerics.flip (par (sec (nj j) k) (event j p (o % 16) (o / 16) / 4 % 4)) (psi (nj j) (nx j s (Fo j p (o % 16)) (o / 16)) (pn j p (o % 16)) k) = term j s p t k (o % 16) (o / 16)
      · rw [term, m]; refine congrArg _ ?_; simp only [flip_eq]; split_ifs <;> omega
      --> e : ¬par t a % 2 = 0;  o : ℕ;  ho : o ∈ range (16 * nK j)
      --> this : psi (nj j) (nx j s (Fo j p (o % 16)) (o / 16)) (pn j p (o % 16)) k ≤ 268435456
      --> m : event j p (o % 16) (o / 16) % 4 = a
      --> ⊢ event j p (o % 16) (o / 16) / 16 * 268435456 - event j p (o % 16) (o / 16) / 16 * Numerics.flip (par (sec (nj j) k) (event j p (o % 16) (o / 16) / 4 % 4)) (psi (nj j) (nx j s (Fo j p (o % 16)) (o / 16)) (pn j p (o % 16)) k) = term j s p t k (o % 16) (o / 16)
      · rw [term, m, ← Nat.mul_sub]; refine congrArg _ ?_; simp only [flip_eq]; split_ifs <;> omega
    --> ⊢ ∀ x ∈ range (16 * nK j), (if event j p (x % 16) (x / 16) % 4 = a then event j p (x % 16) (x / 16) / 16 * Numerics.flip (par (sec (nj j) k) (event j p (x % 16) (x / 16) / 4 % 4)) (psi (nj j) (nx j s (Fo j p (x % 16)) (x / 16)) (pn j p (x % 16)) k) else 0) ≤ if event j p (x % 16) (x / 16) % 4 = a then event j p (x % 16) (x / 16) / 16 * 268435456 else 0
    · intro o ho; split_ifs; /-> o : ℕ;  ho : o ∈ range (16 * nK j);  h✝ : event j p (o % 16) (o / 16) % 4 = a  ⊢ event j p (o % 16) (o / 16) / 16 * Numerics.flip (par (sec (nj j) k) (event j p (o % 16) (o / 16) / 4 % 4)) (psi (nj j) (nx j s (Fo j p (o % 16)) (o / 16)) (pn j p (o % 16)) k) ≤ event j p (o % 16) (o / 16) / 16 * 268435456 -/ exacts [Nat.mul_le_mul_left _ (flip_le _ (h o ho)), le_rfl]
  --> ⊢ (∑ a ∈ range 4, ∑ o ∈ range (16 * nK j), if event j p (o % 16) (o / 16) % 4 = a then term j s p t k (o % 16) (o / 16) else 0) = …
  · rw [sum_comm, sum_sixteen]; /-> ⊢ (∑ y ∈ range (16 * nK j), ∑ x ∈ range 4, if event j p (y % 16) (y / 16) % 4 = x then term j s p t k (y % 16) (y / 16) else 0) = ∑ o ∈ range (16 * nK j), term j s p t k (o % 16) (o / 16) -/ exact sum_congr rfl fun o _ => by rw [sum_ite_eq, if_pos (mem_range.2 (Nat.mod_lt _ (by omega)))]

lemma XN_near (F : Facts) {j s p k : ℕ} (hj : j < 7) (hS : s < nS j) (hp : p < 16) (t : ℕ) (hk : k < 103) :
    XN j s p t k ≤ 1073741824 ∧ |X j s p t k * 16777216 - (XN j s p t k - 536870912)| ≤ 5 := by
  unfold XN X; split_ifs
  --> h✝ : t = 4
  --> ⊢ 402653184 + psi j s p k ≤ 1073741824 ∧ |Psi j k s p * 16777216 - (↑(402653184 + psi j s p k) - 536870912)| ≤ 5
  · obtain ⟨h1, h2⟩ := Psi_near F hj hS hp hk
    --> h1 : psi j s p k ≤ 268435456;  h2 : |Psi j k s p * 16777216 - (↑(psi j s p k) - 134217728)| ≤ 1
    rw [abs_le] at h2 ⊢; push_cast; /-> h2 : -1 ≤ … ∧ Psi j k s p * 16777216 - (↑(psi j s p k) - 134217728) ≤ 1  ⊢ … ∧ -5 ≤ Psi j k s p * 16777216 - (402653184 + ↑(psi j s p k) - 536870912) ∧ Psi j k s p * 16777216 - (402653184 + ↑(psi j s p k) - 536870912) ≤ 5 -/ exact ⟨by omega, by linarith, by linarith⟩
  --> h✝ : ¬t = 4  ⊢ (long)
  rw [shares_eq t fun w hw K hK => (Psi_near F (nj_lt j) (nx_lt F hj hS hp hw hK) (fP F j hj p hp w hw).2.1 hk).1]
  --> ⊢ (4 - nK j) * 134217728 + (∑ K ∈ range (nK j), ∑ w ∈ range 16, term j s p t k w K) / 17179869184 ≤ 1073741824 ∧ |(avg j s p fun w K s' p' => sg (par t (sym j p w K) + par (sec (nj j) k) (flp j p w K)) * Psi (nj j) k s' p') * 16777216 - (↑((4 - nK j) * 134217728 + (∑ K ∈ range (nK j), ∑ w ∈ range 16, term j s p t k w K) / 17179869184) - 536870912)| ≤ 5
  have key : ∀ K ∈ range (nK j), ∀ w ∈ range 16, term j s p t k w K ≤ prN w * 268435456 ∧
      |(term j s p t k w K : ℝ) - prN w * 134217728 - pr w * (sg (par t (Numerics.sym j p w K) + par (sec (nj j) k) (flp j p w K))
        * Psi (nj j) k (nx j s (Fo j p w) K) (pn j p w)) * 2 ^ 58| ≤ pr w * 2 ^ 34 + 2 ^ 27 := by
    intro K hK w hw
    --> K : ℕ;  hK : K ∈ range (nK j);  w : ℕ;  hw : w ∈ range 16
    rw [mem_range] at hK hw
    --> hK : K < nK j;  hw : w < 16
    obtain ⟨-, h0, -, -, h⟩ := fP F j hj p hp w hw
    --> h0 : pn j p w < 16
    --> h : ∀ K < nK j, lam j (mp p) (mp w) (mK j (Fo j p w) K) + lam j p w K = 2 ∧ (j = 2 ∨ lam j p w K = 1) ∧ sym j p w K < nT j ∧ flp j p w K < 4
    obtain ⟨-, -, h1, h2⟩ := h K hK
    --> h1 : sym j p w K < nT j;  h2 : flp j p w K < 4
    have h1 : Numerics.sym j p w K < 4 := by unfold nT at h1; /-> h1 : sym j p w K < if j = 1 ∨ j + 1 = 7 then 2 else 4 -/ split_ifs at h1 <;> omega
    have he := fEvent F j hj p hp w hw K hK
    --> he : event j p w K = prN w * 16 + flp j p w K * 4 + sym j p w K
    obtain ⟨h3, h4⟩ := Psi_near F (nj_lt j) (nx_lt F hj hS hp hw hK) h0 hk
    --> h3 : psi (nj j) (nx j s (Fo j p w) K) (pn j p w) k ≤ 268435456
    --> h4 : |Psi (nj j) k (nx j s (Fo j p w) K) (pn j p w) * 16777216 - (↑(psi (nj j) (nx j s (Fo j p w) K) (pn j p w) k) - 134217728)| ≤ 1
    rw [term, show event j p w K / 16 = prN w by omega, show event j p w K % 4 = Numerics.sym j p w K by omega,
      show event j p w K / 4 % 4 = flp j p w K by omega]
    --> ⊢ prN w * Numerics.flip … (psi (nj j) (nx j s (Fo j p w) K) (pn j p w) k) ≤ prN w * 268435456 ∧ |↑(prN w * Numerics.flip (par t (sym j p w K) + par (sec (nj j) k) (flp j p w K)) (psi (nj j) (nx j s (Fo j p w) K) (pn j p w) k)) - ↑(prN w) * 134217728 - pr w * (sg (par t (sym j p w K) + par (sec (nj j) k) (flp j p w K)) * …) * 2 ^ 58| ≤ pr w * 2 ^ 34 + 2 ^ 27
    refine ⟨Nat.mul_le_mul_left _ (flip_le _ h3), ?_⟩
    --> ⊢ |↑(prN w * Numerics.flip (par t (sym j p w K) + par (sec (nj j) k) (flp j p w K)) (psi (nj j) (nx j s (Fo j p w) K) (pn j p w) k)) - ↑(prN w) * 134217728 - pr w * (sg (par t (sym j p w K) + par (sec (nj j) k) (flp j p w K)) * Psi (nj j) k (nx j s (Fo j p w) K) (pn j p w)) * 2 ^ 58| ≤ pr w * 2 ^ 34 + 2 ^ 27
    rw [Nat.cast_mul, cast_flip _ h3, re]
    --> ⊢ |↑(prN w) * (134217728 + 16777216 * (… * ((↑(psi (nj j) (nx j s (Fo j p w) K) (pn j p w) k) - 134217728) / 16777216))) - ↑(prN w) * 134217728 - pr w * (sg (par t (sym j p w K) + par (sec (nj j) k) (flp j p w K)) * …) * 2 ^ 58| ≤ pr w * 2 ^ 34 + 2 ^ 27
    generalize psi (nj j) _ _ k = v at *
    --> v : ℕ;  h3 : v ≤ 268435456
    --> h4 : |Psi (nj j) k (nx j s (Fo j p w) K) (pn j p w) * 16777216 - (↑v - 134217728)| ≤ 1
    --> ⊢ |↑(prN w) * (134217728 + 16777216 * (… * ((↑v - 134217728) / 16777216))) - ↑(prN w) * 134217728 - …| ≤ pr w * 2 ^ 34 + 2 ^ 27
    generalize Psi (nj j) k _ _ = y at *
    --> y : ℝ;  h4 : |y * 16777216 - (↑v - 134217728)| ≤ 1
    --> ⊢ |… - pr w * (… * y) * 2 ^ 58| ≤ pr w * 2 ^ 34 + 2 ^ 27
    generalize par t _ + _ = n
    --> n : ℕ
    --> ⊢ |↑(prN w) * (134217728 + 16777216 * (sg n * ((↑v - 134217728) / 16777216))) - ↑(prN w) * 134217728 - pr w * (sg n * y) * 2 ^ 58| ≤ pr w * 2 ^ 34 + 2 ^ 27
    have h5 : |(prN w : ℝ) - pr w * 17179869184| ≤ 1 := (fPr F).2 w hw
    have h6 : |(v : ℝ) - 134217728| ≤ 134217728 := by
      have : (v : ℝ) ≤ 268435456 := by exact_mod_cast h3
      rw [abs_le]; /-> ⊢ -134217728 ≤ ↑v - 134217728 ∧ ↑v - 134217728 ≤ 134217728 -/ constructor <;> linarith [v.cast_nonneg (α := ℝ)]
    have h7 := mul_le_mul h5 h6 (abs_nonneg _) zero_le_one
    --> h7 : |↑(prN w) - pr w * 17179869184| * |↑v - 134217728| ≤ 1 * 134217728
    have h8 := mul_le_mul (abs_of_nonneg (pr_nonneg w)).le h4 (abs_nonneg _) (pr_nonneg w)
    --> h8 : |pr w| * |y * 16777216 - (↑v - 134217728)| ≤ pr w * 1
    rw [← abs_mul, abs_le] at h7 h8
    --> h7 : -(1 * 134217728) ≤ (↑(prN w) - pr w * 17179869184) * (↑v - 134217728) ∧ (↑(prN w) - pr w * 17179869184) * (↑v - 134217728) ≤ 1 * 134217728
    --> h8 : -(pr w * 1) ≤ pr w * (y * 16777216 - (↑v - 134217728)) ∧ pr w * (y * 16777216 - (↑v - 134217728)) ≤ pr w * 1
    rcases sg_or n with h | h <;> rw [h, abs_le] <;> constructor <;> linarith [h7.1, h7.2, h8.1, h8.2]
  have h1 := sum_le_sum fun K hK => sum_le_sum fun w hw => (key K hK w hw).1
  --> h1 : ∑ i ∈ range (nK j), ∑ i_1 ∈ range 16, term j s p t k i_1 i ≤ ∑ i ∈ range (nK j), ∑ i ∈ range 16, prN i * 268435456
  have h2 := (abs_sum_le_sum_abs _ _).trans (sum_le_sum fun K hK => (abs_sum_le_sum_abs _ _).trans (sum_le_sum fun w hw => (key K hK w hw).2))
  --> h2 : |∑ i ∈ range (nK j), ∑ i_1 ∈ range 16, (↑(term j s p t k i_1 i) - ↑(prN i_1) * 134217728 - pr i_1 * (sg (par t (sym j p i_1 i) + par (sec (nj j) k) (flp j p i_1 i)) * Psi (nj j) k (nx j s (Fo j p i_1) i) (pn j p i_1)) * 2 ^ 58)| ≤ ∑ i ∈ range (nK j), ∑ i ∈ range 16, (pr i * 2 ^ 34 + 2 ^ 27)
  simp only [sum_sub_distrib, sum_add_distrib, ← sum_mul, ← Nat.cast_sum, (fPr F).1, pr_sum] at h1 h2
  --> h1 : ∑ i ∈ range (nK j), ∑ i_1 ∈ range 16, term j s p t k i_1 i ≤ (∑ i ∈ range (nK j), 17179869184) * 268435456
  --> h2 : |↑(∑ x ∈ range (nK j), ∑ x_1 ∈ range 16, term j s p t k x_1 x) - ↑(∑ x ∈ range (nK j), 17179869184) * 134217728 - (∑ i ∈ range (nK j), ∑ i_1 ∈ range 16, …) * 2 ^ 58| ≤ (∑ i ∈ range (nK j), 1) * 2 ^ 34 + ∑ x ∈ range (nK j), ∑ x ∈ range 16, 2 ^ 27
  simp only [sum_const, card_range, nsmul_eq_mul, Nat.cast_id] at h1 h2
  --> h1 : ∑ i ∈ range (nK j), ∑ i_1 ∈ range 16, term j s p t k i_1 i ≤ nK j * 17179869184 * 268435456
  --> h2 : |… - ↑(nK j * 17179869184) * 134217728 - …| ≤ ↑(nK j) * 1 * 2 ^ 34 + ↑(nK j) * (↑16 * 2 ^ 27)
  rw [avg, sum_comm (s := range 16)]
  --> ⊢ … ∧ |(∑ y ∈ range (nK j), ∑ x ∈ range 16, pr x * (sg (par t (sym j p x y) + par (sec (nj j) k) (flp j p x y)) * Psi (nj j) k (nx j s (Fo j p x) y) (pn j p x))) * 16777216 - …| ≤ 5
  generalize ∑ K ∈ range (nK j), ∑ w ∈ range 16, term j s p t k w K = S at h1 h2 ⊢
  --> S : ℕ;  h1 : S ≤ nK j * 17179869184 * 268435456
  --> h2 : |↑S - ↑(nK j * 17179869184) * 134217728 - …| ≤ …
  --> ⊢ (4 - nK j) * 134217728 + S / 17179869184 ≤ 1073741824 ∧ |… - (↑((4 - nK j) * 134217728 + S / 17179869184) - 536870912)| ≤ 5
  have h3 : ((S / 17179869184 : ℕ) : ℝ) * 17179869184 ≤ S := by exact_mod_cast Nat.div_mul_le_self _ _
  have h4 : (S : ℝ) ≤ ((S / 17179869184 : ℕ) : ℝ) * 17179869184 + 17179869184 := by
    exact_mod_cast (Nat.lt_div_mul_add (a := S) (b := 17179869184) (by norm_num)).le
  have h5 : nK j ≤ 3 := by unfold nK; /-> ⊢ (if j = 2 then 3 else 1) ≤ 3 -/ split_ifs <;> omega
  have h6 : (nK j : ℝ) ≤ 3 := by exact_mod_cast h5
  refine ⟨by omega, ?_⟩
  --> ⊢ |(∑ y ∈ range (nK j), ∑ x ∈ range 16, pr x * (sg (par t (sym j p x y) + par (sec (nj j) k) (flp j p x y)) * Psi (nj j) k (nx j s (Fo j p x) y) (pn j p x))) * 16777216 - (↑((4 - nK j) * 134217728 + S / 17179869184) - 536870912)| ≤ 5
  rw [Nat.cast_add, Nat.cast_mul, Nat.cast_sub (by omega)]
  --> ⊢ |… - ((↑4 - ↑(nK j)) * ↑134217728 + ↑(S / 17179869184) - 536870912)| ≤ 5
  rw [abs_le] at h2 ⊢; push_cast at h2 ⊢
  --> h2 : -(↑(nK j) * 1 * 2 ^ 34 + ↑(nK j) * (16 * 2 ^ 27)) ≤ ↑S - ↑(nK j) * 17179869184 * 134217728 - … ∧ ↑S - ↑(nK j) * 17179869184 * 134217728 - (∑ i ∈ range (nK j), ∑ i_1 ∈ range 16, pr i_1 * (sg (par t (sym j p i_1 i) + par (sec (nj j) k) (flp j p i_1 i)) * Psi (nj j) k (nx j s (Fo j p i_1) i) (pn j p i_1))) * 2 ^ 58 ≤ ↑(nK j) * 1 * 2 ^ 34 + ↑(nK j) * (16 * 2 ^ 27)
  --> ⊢ -5 ≤ … - ((4 - ↑(nK j)) * 134217728 + ↑(S / 17179869184) - 536870912) ∧ (∑ y ∈ range (nK j), ∑ x ∈ range 16, pr x * (sg (par t (sym j p x y) + par (sec (nj j) k) (flp j p x y)) * Psi (nj j) k (nx j s (Fo j p x) y) (pn j p x))) * 16777216 - ((4 - ↑(nK j)) * 134217728 + ↑(S / 17179869184) - 536870912) ≤ 5
  constructor <;> linarith [h2.1, h2.2]

def Q (v j l s p : ℕ) : ℝ := ∑ b ∈ range 4,
  quad (2 * words (group v j l b)) (dual (group v j l b)) fun i => X j s p (et j b i) (ek j b i)

lemma Q_le (F : Facts) {j s p : ℕ} (hj : j < 7) (hS : s < nS j) (hp : p < 16) :
    ∑ v ∈ range 2, ∑ l ∈ range 103, mom l * Q v j l s p ≤
      spread j s p / 4503599627370496 + ∑ b ∈ range 4, ∑ i ∈ range (2 * words (group 2 j 0 b)), 25 * mu j b i ^ 2 := by
  simp only [Q, mul_sum]
  --> ⊢ (∑ x ∈ range 2, ∑ l ∈ range 103, ∑ i ∈ range 4, mom l * quad (2 * words (group x j l i)) (dual (group x j l i)) fun i_1 => X j s p (et j i i_1) (ek j i i_1)) ≤ …
  simp only [sum_comm (t := range 4)]
  --> ⊢ (∑ y ∈ range 4, ∑ x ∈ range 2, ∑ x_1 ∈ range 103, mom x_1 * quad (2 * words (group x j x_1 y)) (dual (group x j x_1 y)) fun i => X j s p (et j y i) (ek j y i)) ≤ …
  rw [spread_eq, Nat.cast_sum, sum_div, ← sum_add_distrib]
  --> ⊢ … ≤ ∑ x ∈ range 4, (↑(form (group 2 j 0 x) fun i => XN j s p (et j x i) (ek j x i)) / 4503599627370496 + ∑ i ∈ range (2 * words (group 2 j 0 x)), 25 * mu j x i ^ 2)
  refine sum_le_sum fun b hb => ?_
  --> b : ℕ;  hb : b ∈ range 4
  --> ⊢ (∑ x ∈ range 2, ∑ x_1 ∈ range 103, mom x_1 * quad (2 * words (group x j x_1 b)) (dual (group x j x_1 b)) fun i => X j s p (et j b i) (ek j b i)) ≤ ↑(form (group 2 j 0 b) fun i => XN j s p (et j b i) (ek j b i)) / 4503599627370496 + ∑ i ∈ range (2 * words (group 2 j 0 b)), 25 * mu j b i ^ 2
  rw [mem_range] at hb
  --> hb : b < 4
  have near := fun i hi => XN_near F hj hS hp (et j b i) (fEntry F j hj b hb i hi).2.1
  --> near : ∀ i < 2 * words (group 2 j 0 b), XN j s p (et j b i) (ek j b i) ≤ 1073741824 ∧ |X j s p (et j b i) (ek j b i) * 16777216 - (↑(XN j s p (et j b i) (ek j b i)) - 536870912)| ≤ 5
  have h1 := form_ge F (v := 2) (l := 0) (by omega) hj (by omega) hb _ fun i hi => (near i hi).1
  --> h1 : (quad (2 * words (group 2 j 0 b)) (CC (group 2 j 0 b)) fun i => ↑(XN j s p (et j b i) (ek j b i)) - 536870912) ≤ ↑(form (group 2 j 0 b) fun i => XN j s p (et j b i) (ek j b i)) / 4503599627370496
  have h2 := psd_blocks (2 * words (group 2 j 0 b)) (fun i k => CC (group 2 j 0 b) i k + if i = k then mu j b i ^ 2 else 0)
    (fun i k => (if i = k then 281474976710656 * mu j b i ^ 2 else 0) - total j b i k) (fun i => -33554432 * mu j b i ^ 2)
    (fTotal F j hj b hb) (fun i => XN j s p (et j b i) (ek j b i) - 536870912) fun i => X j s p (et j b i) (ek j b i)
  rw [quad_add, quad_sub, quad_diag, quad_diag] at h2
  have h3 : ∀ x, quad (2 * words (group 2 j 0 b)) (total j b) x =
      ∑ v ∈ range 2, ∑ l ∈ range 103, mom l * quad (2 * words (group v j l b)) (dual (group v j l b)) x := by
    intro x; unfold total; rw [quad_sum]; refine sum_congr rfl fun v hv => ?_
    --> x : ℕ → ℝ;  v : ℕ;  hv : v ∈ range 2
    --> ⊢ quad (2 * words (group 2 j 0 b)) (fun i k => ∑ l ∈ range 103, if i < 2 * words (group v j l b) ∧ k < 2 * words (group v j l b) then mom l * dual (group v j l b) i k else 0) x = …
    rw [quad_sum]; refine sum_congr rfl fun l hl => quad_cut ?_ _ _ _
    --> l : ℕ;  hl : l ∈ range 103  ⊢ 2 * words (group v j l b) ≤ 2 * words (group 2 j 0 b)
    have := (fCover F v (mem_range.1 hv) j hj l (mem_range.1 hl)).1 b hb; /-> this : words (group v j l b) ≤ words (group 2 j 0 b) -/ omega
  have h4 : ∀ x y m : ℝ, |y * 16777216 - x| ≤ 5 →
      x * m ^ 2 * x + x * (-33554432 * m ^ 2) * y + y * (281474976710656 * m ^ 2) * y ≤ 25 * m ^ 2 := fun x y m h => by
    --> x y m : ℝ;  h : |y * 16777216 - x| ≤ 5
    --> ⊢ x * m ^ 2 * x + x * (-33554432 * m ^ 2) * y + y * (281474976710656 * m ^ 2) * y ≤ 25 * m ^ 2
    have := mul_le_mul_of_nonneg_right (sq_le_sq' (abs_le.1 h).1 (abs_le.1 h).2) (sq_nonneg m); /-> this : (y * 16777216 - x) ^ 2 * m ^ 2 ≤ 5 ^ 2 * m ^ 2 -/ linarith
  have h5 := sum_le_sum fun i hi => h4 _ _ (mu j b i) (near i (mem_range.1 hi)).2
  rw [sum_add_distrib, sum_add_distrib] at h5
  rw [h3] at h2; linarith

lemma dual_psd (F : Facts) {v j l b : ℕ} (hv : v < 2) (hj : j < 7) (hl : l < 103) (hb : b < 4) (x y : ℕ → ℝ) :
    0 ≤ quad (2 * words (group v j l b)) (CC (group v j l b)) x
      + ∑ i ∈ range (2 * words (group v j l b)), x i * (1 / (nT j * 16777216)) * y i
      + quad (2 * words (group v j l b)) (dual (group v j l b)) y :=
  psd_blocks _ _ _ (fun _ => 1 / (nT j * 16777216)) (fDual F v hv j hj l hl b hb) x y

lemma Q_nonneg (F : Facts) {v j l : ℕ} (hv : v < 2) (hj : j < 7) (hl : l < 103) (s p) : 0 ≤ Q v j l s p :=
  sum_nonneg fun b hb => by
    --> ⊢ 0 ≤ quad (2 * words (group v j l b)) (dual (group v j l b)) fun i => X j s p (et j b i) (ek j b i)
    simpa [quad] using dual_psd F hv hj hl (mem_range.1 hb) (fun _ => 0) fun i => X j s p (et j b i) (ek j b i)

/-! ## One step of the Bellman inequality -/

def phi (j k g s p : ℕ) : ℝ := sg (par (sec j k) g) * Psi j k s p
def symbol (j p w K gn : ℕ) : ℕ := xo (Numerics.sym j p w K) (gs j gn)
lemma nT_or (j) : nT j = 2 ∨ nT j = 4 := by unfold nT; /-> ⊢ (if j = 1 ∨ j + 1 = 7 then 2 else 4) = 2 ∨ (if j = 1 ∨ j + 1 = 7 then 2 else 4) = 4 -/ split_ifs <;> simp
lemma symbol_lt (F : Facts) {j p w K gn : ℕ} (hj : j < 7) (hp : p < 16) (hw : w < 16) (hK : K < nK j) (hg : gn < 4) :
    symbol j p w K gn < nT j := by
  have h1 := ((fP F j hj p hp w hw).2.2.2.2 K hK).2.2.1
  --> h1 : sym j p w K < nT j
  have h2 := (fSec F j hj).2.2 gn hg
  --> h2 : gs j gn < 2
  have := nT_or j
  --> this : nT j = 2 ∨ nT j = 4
  unfold symbol xo; /-> ⊢ (sym j p w K + gs j gn) % 2 + (sym j p w K / 2 + gs j gn / 2) % 2 * 2 < nT j -/ omega

def xiN (T n m : ℕ) (y : ℕ → ℕ → ℕ) (o : ℕ → ℕ) (t k : ℕ) : ℕ :=
  if t = 4 then (if k < m then (4 - T) * 134217728 + T * Numerics.flip 1 (o k) else 536870912)
  else if t < T ∧ k < n then (4 - T) * 134217728 + ∑ a ∈ range T, Numerics.flip (par t a) (y a k) else 536870912
def partG (v j l : ℕ) (y : ℕ → ℕ → ℕ) (o : ℕ → ℕ) : ℕ :=
  ∑ b ∈ range 4, form (group v j l b) fun i => xiN (nT j) (ln v (j + 1) l) (ln v j l) y o (et j b i) (ek j b i)
def xi (T : ℕ) (y : ℕ → ℕ → ℕ) (o : ℕ → ℕ) (t k : ℕ) : ℝ :=
  if t = 4 then -re (o k) else (∑ a ∈ range T, sg (par t a) * re (y a k)) / T

lemma xiN_eq {T : ℕ} (hT : T = 2 ∨ T = 4) (n m) {y : ℕ → ℕ → ℕ} {o : ℕ → ℕ} (hy : ∀ a k, y a k ≤ 268435456)
    (ho : ∀ k, o k ≤ 268435456) (t k) : xiN T n m y o t k ≤ 1073741824 ∧
    ((xiN T n m y o t k : ℝ) - 536870912) * (1 / (T * 16777216)) = if k < (if t = 4 then m else if t < T then n else 0) then xi T y o t k else 0 := by
  constructor
  --> ⊢ xiN T n m y o t k ≤ 1073741824
  · have h1 := flip_le 1 (ho k)
    --> h1 : Numerics.flip 1 (o k) ≤ 268435456
    have h2 := sum_le_sum (s := range T) fun a _ => flip_le (par t a) (hy a k)
    --> h2 : ∑ i ∈ range T, Numerics.flip (par t i) (y i k) ≤ ∑ i ∈ range T, 268435456
    simp only [sum_const, card_range, smul_eq_mul] at h2
    --> h2 : ∑ i ∈ range T, Numerics.flip (par t i) (y i k) ≤ T * 268435456
    unfold xiN; /-> ⊢ (if t = 4 then if k < m then (4 - T) * 134217728 + T * Numerics.flip 1 (o k) else 536870912 else if t < T ∧ k < n then (4 - T) * 134217728 + ∑ a ∈ range T, Numerics.flip (par t a) (y a k) else 536870912) ≤ 1073741824 -/ rcases hT with rfl | rfl <;> split_ifs <;> omega
  --> ⊢ (↑(xiN T n m y o t k) - 536870912) * (1 / (↑T * 16777216)) = if k < if t = 4 then m else if t < T then n else 0 then xi T y o t k else 0
  · unfold xiN xi
    --> ⊢ (↑(if t = 4 then if k < m then (4 - T) * 134217728 + T * Numerics.flip 1 (o k) else 536870912 else if t < T ∧ k < n then (4 - T) * 134217728 + ∑ a ∈ range T, Numerics.flip (par t a) (y a k) else 536870912) - 536870912) * (1 / (↑T * 16777216)) = if … then if t = 4 then -re (o k) else (∑ a ∈ range T, sg (par t a) * re (y a k)) / ↑T else 0
    by_cases h4 : t = 4
    --> h4 : t = 4
    · simp only [h4, if_true]; split_ifs
      --> h✝ : k < m
      --> ⊢ (↑((4 - T) * 134217728 + T * Numerics.flip 1 (o k)) - 536870912) * (1 / (↑T * 16777216)) = -re (o k)
      · rcases hT with rfl | rfl <;> push_cast <;> rw [cast_flip _ (ho k), sg] <;> ring
      --> h✝ : ¬k < m  ⊢ (↑536870912 - 536870912) * (1 / (↑T * 16777216)) = 0
      · simp
    --> h4 : ¬t = 4
    · by_cases ht : t < T <;> by_cases hk : k < n <;> simp only [h4, ht, hk, and_self, and_false, false_and, if_true, if_false] <;> try (simp; done)
      --> ht : t < T;  hk : k < n  ⊢ (↑((4 - T) * 134217728 + …) - 536870912) * (1 / (↑T * 16777216)) = …
      push_cast; simp only [cast_flip _ (hy _ k), sum_add_distrib, ← mul_sum, sum_const, card_range]
      --> ⊢ (↑(4 - T) * 134217728 + (T • 134217728 + 16777216 * ∑ i ∈ range T, sg (par t i) * re (y i k)) - 536870912) * (1 / (↑T * 16777216)) = (∑ i ∈ range T, sg (par t i) * re (y i k)) / ↑T
      rcases hT with rfl | rfl <;> norm_num <;> ring

lemma hadamard {T a : ℕ} (hT : T = 2 ∨ T = 4) (ha : a < T) (f : ℕ → ℝ) :
    ∑ t ∈ range T, (∑ b ∈ range T, sg (par t b) * f b) / T * sg (par t a) = f a := by
  rcases hT with rfl | rfl <;> interval_cases a <;> norm_num [sum_range_succ, par, sg] <;> ring

lemma cover (n lim : ℕ → ℕ) (t k : ℕ → ℕ → ℕ) (G : ℕ → ℕ → ℝ) (ht : ∀ b < 4, ∀ i < n b, t b i < 5)
    (h : ∀ u < 5, ∀ m < lim u, ∑ b ∈ range 4, ∑ i ∈ range (n b), (if t b i = u ∧ k b i = m then 1 else 0) = 1) :
    ∑ b ∈ range 4, ∑ i ∈ range (n b), (if k b i < lim (t b i) then G (t b i) (k b i) else 0) = ∑ u ∈ range 5, ∑ m ∈ range (lim u), G u m := by
  trans ∑ b ∈ range 4, ∑ i ∈ range (n b), ∑ u ∈ range 5, ∑ m ∈ range (lim u), ((if t b i = u ∧ k b i = m then 1 else 0 : ℕ) : ℝ) * G u m
  --> ⊢ … = ∑ b ∈ range 4, ∑ i ∈ range (n b), ∑ u ∈ range 5, ∑ m ∈ range (lim u), ↑(if t b i = u ∧ k b i = m then 1 else 0) * G u m
  · refine sum_congr rfl fun b hb => sum_congr rfl fun i hi => ?_
    --> b : ℕ;  hb : b ∈ range 4;  i : ℕ;  hi : i ∈ range (n b)
    --> ⊢ (if k b i < lim (t b i) then G (t b i) (k b i) else 0) = …
    simp [ite_and, ht b (mem_range.1 hb) i (mem_range.1 hi)]
  --> ⊢ ∑ b ∈ range 4, ∑ i ∈ range (n b), ∑ u ∈ range 5, ∑ m ∈ range (lim u), ↑(if t b i = u ∧ k b i = m then 1 else 0) * G u m = …
  · simp only [sum_comm (t := range 5)]
    --> ⊢ ∑ y ∈ range 5, ∑ x ∈ range 4, ∑ x_1 ∈ range (n x), ∑ m ∈ range (lim y), ↑(if t x x_1 = y ∧ k x x_1 = m then 1 else 0) * G y m = …
    refine sum_congr rfl fun u hu => ?_
    --> u : ℕ;  hu : u ∈ range 5
    --> ⊢ ∑ x ∈ range 4, ∑ x_1 ∈ range (n x), ∑ m ∈ range (lim u), ↑(if t x x_1 = u ∧ k x x_1 = m then 1 else 0) * G u m = ∑ m ∈ range (lim u), G u m
    simp only [sum_comm (t := range (lim u))]
    --> ⊢ ∑ y ∈ range (lim u), ∑ x ∈ range 4, ∑ x_1 ∈ range (n x), ↑(if t x x_1 = u ∧ k x x_1 = y then 1 else 0) * G u y = ∑ m ∈ range (lim u), G u m
    refine sum_congr rfl fun m hm => ?_
    --> m : ℕ;  hm : m ∈ range (lim u)
    --> ⊢ ∑ x ∈ range 4, ∑ x_1 ∈ range (n x), ↑(if t x x_1 = u ∧ k x x_1 = m then 1 else 0) * G u m = G u m
    simp only [← sum_mul, ← Nat.cast_sum]
    --> ⊢ ↑(∑ x ∈ range 4, ∑ x_1 ∈ range (n x), if t x x_1 = u ∧ k x x_1 = m then 1 else 0) * G u m = G u m
    rw [h u (mem_range.1 hu) m (mem_range.1 hm)]; /-> ⊢ ↑1 * G u m = G u m -/ simp

lemma column (F : Facts) {v j l p gn : ℕ} (hv : v < 2) (hj : j < 7) (hl : l < 103) (s : ℕ) (hp : p < 16) (hg : gn < 4)
    {y : ℕ → ℕ → ℕ} {o : ℕ → ℕ} (hy : ∀ a k, y a k ≤ 268435456) (ho : ∀ k, o k ≤ 268435456) (α β : ℝ) :
    0 ≤ α ^ 2 * (partG v j l y o / 4503599627370496) + α * β * (avg j s p (fun w K s' p' =>
      ∑ k ∈ range (ln v (j + 1) l), re (y (symbol j p w K gn) k) * phi (nj j) k (xo gn (flp j p w K)) s' p')
        - ∑ k ∈ range (ln v j l), re (o k) * phi j k gn s p) + β ^ 2 * Q v j l s p := by
  obtain ⟨c1, c2⟩ := fCover F v hv j hj l hl
  --> c1 : ∀ b < 4, words (group v j l b) ≤ words (group 2 j 0 b)
  --> c2 : ∀ t < 5, ∀ k < if t = 4 then ln v j l else if t < nT j then ln v (j + 1) l else 0, (∑ b ∈ range 4, ∑ i ∈ range (2 * words (group v j l b)), if et j b i = t ∧ ek j b i = k then 1 else 0) = 1
  have ent := fun b hb i (hi : i < 2 * words (group v j l b)) => fEntry F j hj b hb i (by have := c1 b hb; /-> b : ℕ;  hb : b < 4;  i : ℕ;  hi : i < 2 * words (group v j l b);  this : words (group v j l b) ≤ words (group 2 j 0 b)  ⊢ i < 2 * words (group 2 j 0 b) -/ omega)
  --> ent : ∀ b < 4, ∀ i < 2 * words (group v j l b), et j b i < 5 ∧ ek j b i < 103 ∧ ∀ gn < 4, par b gn % 2 = (if et j b i = 4 then par (sec j (ek j b i)) gn else par (et j b i) (gs j gn) + par (sec (nj j) (ek j b i)) gn) % 2
  have hx := xiN_eq (nT_or j) (ln v (j + 1) l) (ln v j l) hy ho
  --> hx : ∀ (t k : ℕ), xiN (nT j) (ln v (j + 1) l) (ln v j l) y o t k ≤ 1073741824 ∧ (↑(xiN (nT j) (ln v (j + 1) l) (ln v j l) y o t k) - 536870912) * (1 / (↑(nT j) * 16777216)) = if k < if t = 4 then ln v j l else if t < nT j then ln v (j + 1) l else 0 then xi (nT j) y o t k else 0
  let G : ℕ → ℕ → ℝ := fun t k => X j s p t k * (xi (nT j) y o t k *
    sg (if t = 4 then par (sec j k) gn else par t (gs j gn) + par (sec (nj j) k) gn))
  let lim : ℕ → ℕ := fun t => if t = 4 then ln v j l else if t < nT j then ln v (j + 1) l else 0
  have hT : nT j ≤ 4 := by have := nT_or j; /-> this : nT j = 2 ∨ nT j = 4 -/ omega
  have e1 : avg j s p (fun w K s' p' =>
      ∑ k ∈ range (ln v (j + 1) l), re (y (symbol j p w K gn) k) * phi (nj j) k (xo gn (flp j p w K)) s' p')
        - ∑ k ∈ range (ln v j l), re (o k) * phi j k gn s p = ∑ u ∈ range 5, ∑ m ∈ range (lim u), G u m := by
    rw [sum_range_succ, sub_eq_add_neg]; congr 1
    --> ⊢ … = ∑ x ∈ range 4, ∑ m ∈ range (lim x), G x m
    · trans ∑ u ∈ range (nT j), ∑ m ∈ range (ln v (j + 1) l), G u m
      --> ⊢ … = ∑ u ∈ range (nT j), ∑ m ∈ range (ln v (j + 1) l), G u m
      · rw [avg_sum, sum_comm]; refine sum_congr rfl fun k hk => ?_
        --> k : ℕ;  hk : k ∈ range (ln v (j + 1) l)  ⊢ (avg j s p fun w K s' p' => …) = ∑ x ∈ range (nT j), G x k
        have hk : k < 103 := by
          have := mem_range.1 hk
          --> this : k < ln v (j + 1) l
          obtain ⟨h1, h2⟩ := ((fLen F).2 (j + 1) (by omega)).2 l hl
          --> h1 : ln 1 (j + 1) l = if l = 0 then 1 else 0;  h2 : ln 0 (j + 1) l ≤ 103
          interval_cases v <;> split_ifs at h1 <;> omega
        rw [sum_congr rfl fun u hu => show G u k = _ by
          simp only [G, X, xi, if_neg (show u ≠ 4 by have := mem_range.1 hu; omega)]; exact (avg_mul ..).symm, ← avg_sum]
        --> ⊢ … = avg j s p fun w K s p_1 => ∑ l ∈ range (nT j), sg (par l (sym j p w K) + par (sec (nj j) k) (flp j p w K)) * Psi (nj j) k s p_1 * ((∑ a ∈ range (nT j), sg (par l a) * re (y a k)) / ↑(nT j) * sg (par l (gs j gn) + par (sec (nj j) k) gn))
        refine avg_congr fun w hw K hK s' p' => ?_
        --> w : ℕ;  hw : w < 16;  K : ℕ;  hK : K < nK j;  s' p' : ℕ
        --> ⊢ … = ∑ l ∈ range (nT j), … * Psi (nj j) k s' p' * …
        obtain ⟨-, -, h1, h2⟩ := (fP F j hj p hp w hw).2.2.2.2 K hK
        --> h1 : sym j p w K < nT j;  h2 : flp j p w K < 4
        rw [← hadamard (nT_or j) (symbol_lt F hj hp hw hK hg) fun a => re (y a k), sum_mul]
        --> ⊢ ∑ i ∈ range (nT j), (∑ b ∈ range (nT j), sg (par i b) * re (y b k)) / ↑(nT j) * sg (par i (symbol j p w K gn)) * … = …
        refine sum_congr rfl fun t ht => ?_
        --> t : ℕ;  ht : t ∈ range (nT j)
        --> ⊢ (∑ b ∈ range (nT j), sg (par t b) * re (y b k)) / ↑(nT j) * sg (par t (symbol j p w K gn)) * … = sg (par t (sym j p w K) + par (sec (nj j) k) (flp j p w K)) * Psi (nj j) k s' p' * ((∑ a ∈ range (nT j), sg (par t a) * re (y a k)) / ↑(nT j) * sg (par t (gs j gn) + par (sec (nj j) k) gn))
        have := mem_range.1 ht
        --> this : t < nT j
        have := (fSec F j hj).2.2 gn hg
        --> this : gs j gn < 2
        rw [phi, symbol, sg_xo (by omega) (by omega) (by omega), sg_xo ((fSec F _ (nj_lt j)).2.1 k hk) hg h2, sg_add, sg_add]; /-> ⊢ … * (sg (par t (sym j p w K)) * sg (par t (gs j gn))) * (sg (par (sec (nj j) k) gn) * sg (par (sec (nj j) k) (flp j p w K)) * Psi (nj j) k s' p') = sg (par t (sym j p w K)) * sg (par (sec (nj j) k) (flp j p w K)) * Psi (nj j) k s' p' * (… * (sg (par t (gs j gn)) * sg (par (sec (nj j) k) gn))) -/ ring
      --> ⊢ ∑ u ∈ range (nT j), ∑ m ∈ range (ln v (j + 1) l), G u m = ∑ x ∈ range 4, ∑ m ∈ range (lim x), G x m
      · rw [← sum_cut hT]; refine sum_congr rfl fun u hu => ?_
        --> u : ℕ;  hu : u ∈ range 4
        --> ⊢ (if u < nT j then ∑ m ∈ range (ln v (j + 1) l), G u m else 0) = ∑ m ∈ range (lim u), G u m
        simp only [lim, if_neg (mem_range.1 hu).ne]; /-> ⊢ … = ∑ m ∈ range (if u < nT j then ln v (j + 1) l else 0), G u m -/ split_ifs <;> simp
    --> ⊢ -∑ k ∈ range (ln v j l), re (o k) * phi j k gn s p = ∑ m ∈ range (lim 4), G 4 m
    · simp only [lim, G, X, xi, phi, if_true, ← sum_neg_distrib]; /-> ⊢ ∑ x ∈ range (ln v j l), -(re (o x) * (sg (par (sec j x) gn) * Psi j x s p)) = ∑ m ∈ range (ln v j l), Psi j m s p * (-re (o m) * sg (par (sec j m) gn)) -/ exact sum_congr rfl fun _ _ => by ring
  rw [e1, ← cover (fun b => 2 * words (group v j l b)) lim (et j) (ek j) G (fun b hb i hi => (ent b hb i hi).1) c2,
    partG, Q, Nat.cast_sum, sum_div, mul_sum, mul_sum, mul_sum, ← sum_add_distrib, ← sum_add_distrib]
  --> ⊢ 0 ≤ ∑ x ∈ range 4, ((α ^ 2 * (↑(form (group v j l x) fun i => xiN (nT j) (ln v (j + 1) l) (ln v j l) y o (et j x i) (ek j x i)) / 4503599627370496) + α * β * ∑ i ∈ range (2 * words (group v j l x)), if ek j x i < lim (et j x i) then G (et j x i) (ek j x i) else 0) + β ^ 2 * quad (2 * words (group v j l x)) (dual (group v j l x)) fun i => X j s p (et j x i) (ek j x i))
  refine sum_nonneg fun b hb => ?_
  --> b : ℕ;  hb : b ∈ range 4
  --> ⊢ 0 ≤ (α ^ 2 * (↑(form (group v j l b) fun i => xiN (nT j) (ln v (j + 1) l) (ln v j l) y o (et j b i) (ek j b i)) / 4503599627370496) + α * β * ∑ i ∈ range (2 * words (group v j l b)), if ek j b i < lim (et j b i) then G (et j b i) (ek j b i) else 0) + β ^ 2 * quad (2 * words (group v j l b)) (dual (group v j l b)) fun i => X j s p (et j b i) (ek j b i)
  rw [mem_range] at hb
  --> hb : b < 4
  refine (dual_psd F hv hj hl hb (fun i => α * (xiN (nT j) (ln v (j + 1) l) (ln v j l) y o (et j b i) (ek j b i) - 536870912))
    fun i => β * sg (par b gn) * X j s p (et j b i) (ek j b i)).trans ?_
  rw [quad_smul, quad_smul, mul_pow, sg_sq, mul_one]
  refine add_le_add (add_le_add (mul_le_mul_of_nonneg_left (form_ge F (by omega) hj hl hb _ fun i _ => (hx _ _).1) (sq_nonneg α)) (le_of_eq ?_)) le_rfl
  --> ⊢ ∑ i ∈ range (2 * words (group v j l b)), α * (↑(xiN (nT j) (ln v (j + 1) l) (ln v j l) y o (et j b i) (ek j b i)) - 536870912) * (1 / (↑(nT j) * 16777216)) * (β * sg (par b gn) * X j s p (et j b i) (ek j b i)) = …
  rw [mul_sum]; refine sum_congr rfl fun i hi => ?_
  --> i : ℕ;  hi : i ∈ range (2 * words (group v j l b))
  --> ⊢ α * (↑(xiN (nT j) (ln v (j + 1) l) (ln v j l) y o (et j b i) (ek j b i)) - 536870912) * (1 / (↑(nT j) * 16777216)) * (β * sg (par b gn) * X j s p (et j b i) (ek j b i)) = α * β * if ek j b i < lim (et j b i) then G (et j b i) (ek j b i) else 0
  rw [mul_assoc α, (hx _ _).2, sg_congr ((ent b hb i (mem_range.1 hi)).2.2 gn hg)]
  --> ⊢ (α * if ek j b i < if et j b i = 4 then ln v j l else if et j b i < nT j then ln v (j + 1) l else 0 then xi (nT j) y o (et j b i) (ek j b i) else 0) * (β * sg (if et j b i = 4 then par (sec j (ek j b i)) gn else par (et j b i) (gs j gn) + par (sec (nj j) (ek j b i)) gn) * X j s p (et j b i) (ek j b i)) = …
  by_cases h : ek j b i < lim (et j b i)
  --> h : ek j b i < lim (et j b i)
  · rw [if_pos h, if_pos h]; simp only [G]; /-> ⊢ α * xi (nT j) y o (et j b i) (ek j b i) * … = α * β * (X j s p (et j b i) (ek j b i) * (xi (nT j) y o (et j b i) (ek j b i) * sg (if et j b i = 4 then par (sec j (ek j b i)) gn else par (et j b i) (gs j gn) + par (sec (nj j) (ek j b i)) gn))) -/ ring
  --> h : ¬ek j b i < lim (et j b i)
  · rw [if_neg h, if_neg h]; /-> ⊢ α * 0 * … = α * β * 0 -/ ring

def expand (v j i : ℕ) (o : ℕ → ℕ → ℕ) (gn s p gf s2 p2 : ℕ) : ℝ :=
  ∑ l ∈ range 103, (∑ k ∈ range (ln v j l), re (o l k) * phi i k gn s p) * phi 0 l gf s2 p2
def near (v j l s p : ℕ) : ℝ := Q v j l s p / |ch j s p|
def far (l s p : ℕ) : ℝ := Psi 0 l s p ^ 2 / |ch 0 s p|

lemma layer (F : Facts) {v j s p gn s2 p2 : ℕ} (hv : v < 2) (hj : j < 7) (hp : p < 16) (hg : gn < 4) (gf : ℕ)
    (h1 : 0 < ch j s p) (h2 : 0 < ch 0 s2 p2)
    {y : ℕ → ℕ → ℕ → ℕ} {o : ℕ → ℕ → ℕ} (hy : ∀ l a k, y l a k ≤ 268435456) (ho : ∀ l k, o l k ≤ 268435456) :
    expand v j j o gn s p gf s2 p2 ≤
      avg j s p (fun w K s' p' => expand v (j + 1) (nj j) (fun l k => y l (symbol j p w K gn) k) (xo gn (flp j p w K)) s' p' gf s2 p2)
      + (∑ l ∈ range 103, partG v j l (y l) (o l) : ℕ) / 4503599627370496 * (ch j s p * ch 0 s2 p2)
      + ∑ l ∈ range 103, near v j l s p * far l s2 p2 := by
  simp only [expand]
  --> ⊢ ∑ l ∈ range 103, (∑ k ∈ range (ln v j l), re (o l k) * phi j k gn s p) * phi 0 l gf s2 p2 ≤ (avg j s p fun w K s' p' => ∑ x ∈ range 103, (∑ x_1 ∈ range (ln v (j + 1) x), re (y x (symbol j p w K gn) x_1) * phi (nj j) x_1 (xo gn (flp j p w K)) s' p') * phi 0 x gf s2 p2) + … + …
  rw [avg_sum, Nat.cast_sum, sum_div, sum_mul, ← sum_add_distrib, ← sum_add_distrib]
  --> ⊢ … ≤ ∑ x ∈ range 103, ((avg j s p fun w K s' p' => …) + ↑(partG v j x (y x) (o x)) / 4503599627370496 * (ch j s p * ch 0 s2 p2) + near v j x s p * far x s2 p2)
  refine sum_le_sum fun l hl => ?_
  --> l : ℕ;  hl : l ∈ range 103
  --> ⊢ … ≤ (avg j s p fun w K s' p' => (∑ x ∈ range (ln v (j + 1) l), re (y l (symbol j p w K gn) x) * phi (nj j) x (xo gn (flp j p w K)) s' p') * phi 0 l gf s2 p2) + ↑(partG v j l (y l) (o l)) / 4503599627370496 * (ch j s p * ch 0 s2 p2) + near v j l s p * far l s2 p2
  have := column F hv hj (mem_range.1 hl) s hp hg (hy l) (ho l) (ch j s p * ch 0 s2 p2) (phi 0 l gf s2 p2)
  --> this : 0 ≤ (ch j s p * ch 0 s2 p2) ^ 2 * (↑(partG v j l (y l) (o l)) / 4503599627370496) + ch j s p * ch 0 s2 p2 * phi 0 l gf s2 p2 * ((avg j s p fun w K s' p' => ∑ k ∈ range (ln v (j + 1) l), re (y l (symbol j p w K gn) k) * phi (nj j) k (xo gn (flp j p w K)) s' p') - ∑ k ∈ range (ln v j l), re (o l k) * phi j k gn s p) + phi 0 l gf s2 p2 ^ 2 * Q v j l s p
  have e : phi 0 l gf s2 p2 ^ 2 * Q v j l s p = ch j s p * ch 0 s2 p2 * (near v j l s p * far l s2 p2) := by
    rw [phi, mul_pow, sg_sq, near, far, abs_of_pos h1, abs_of_pos h2]; /-> ⊢ 1 * Psi 0 l s2 p2 ^ 2 * Q v j l s p = ch j s p * ch 0 s2 p2 * (Q v j l s p / ch j s p * (Psi 0 l s2 p2 ^ 2 / ch 0 s2 p2)) -/ field_simp
  rw [avg_mul]; rw [e] at this
  --> this : 0 ≤ … + ch j s p * ch 0 s2 p2 * (near v j l s p * far l s2 p2)
  --> ⊢ … ≤ (avg j s p fun w K s' p' => ∑ x ∈ range (ln v (j + 1) l), …) * phi 0 l gf s2 p2 + … + near v j l s p * far l s2 p2
  exact le_of_mul_le_mul_left (by linarith) (mul_pos h1 h2)

def nextV (first : ℕ → ℕ → ℕ → ℕ) (val : ℕ → ℕ → ℕ → ℕ → ℕ) (j c l a k : ℕ) : ℕ :=
  if l = 0 ∧ k = 0 then min 268435456 (first j c a) else
  Numerics.flip (par (sec (nj j) k) (shift j c a % 4) + par (sec 0 l) (shift j c a / 4))
    (min 268435456 (val (j + 1) (dest j c a) (vala (j + 1) l k) (valb (j + 1) l k)))
def ownV (own : ℕ → ℕ → ℕ) (val : ℕ → ℕ → ℕ → ℕ → ℕ) (j c l k : ℕ) : ℕ :=
  min 268435456 (if l = 0 ∧ k = 0 then own j c else val j c (vala j l k) (valb j l k))
lemma nextV_le (f v j c l a k) : nextV f v j c l a k ≤ 268435456 := by
  unfold nextV; split_ifs; /-> h✝ : l = 0 ∧ k = 0  ⊢ min 268435456 (f j c a) ≤ 268435456 -/ exacts [min_le_left _ _, flip_le _ (min_le_left _ _)]
lemma ownV_le (f v j c l k) : ownV f v j c l k ≤ 268435456 := min_le_left _ _
def mix (T t x z : ℕ) : ℕ := x % 2147483648 + Numerics.flip t (x / 2147483648) +
  if T = 4 then Numerics.flip (t / 2) (z % 2147483648) + Numerics.flip (t + t / 2) (z / 2147483648) else 268435456
lemma xiN_mix (j n m) {y : ℕ → ℕ → ℕ} (hy : ∀ a k, y a k ≤ 268435456) (o t k) : xiN (nT j) n m y o t k =
    if t = 4 then (if k < m then (4 - nT j) * 134217728 + nT j * Numerics.flip 1 (o k) else 536870912) else if t < nT j ∧ k < n then
      mix (nT j) t (y 0 k + 2147483648 * y 1 k) (if nT j = 4 then y 2 k + 2147483648 * y 3 k else 0) else 536870912 := by
  refine if_congr Iff.rfl rfl (ite_congr rfl (fun h => ?_) fun _ => rfl)
  --> h : t < nT j ∧ k < n
  --> ⊢ (4 - nT j) * 134217728 + ∑ a ∈ range (nT j), Numerics.flip (par t a) (y a k) = …
  have lt : ∀ a, y a k < 2147483648 := fun a => (hy a k).trans_lt (by norm_num)
  have lo : ∀ a b, (y a k + 2147483648 * b) % 2147483648 = y a k := fun a b => by rw [Nat.add_mul_mod_self_left, Nat.mod_eq_of_lt (lt a)]
  have hi : ∀ a b, (y a k + 2147483648 * b) / 2147483648 = b := fun a b => by
    --> a b : ℕ  ⊢ (y a k + 2147483648 * b) / 2147483648 = b
    rw [Nat.add_mul_div_left _ _ (by norm_num), Nat.div_eq_of_lt (lt a), Nat.zero_add]
  have h := h.1
  --> h : t < nT j
  rcases nT_or j with e | e <;> rw [e] at h ⊢ <;> simp only [mix, if_true, lo, hi] <;> interval_cases t <;>
    simp [sum_range_succ, par, flip_eq] <;> ring
lemma part0_eq (j c l) : partG 0 j l (nextV first0 valat0 j c l) (ownV own0 valat0 j c l) = part0 j c l := by
  simp only [partG, xiN_mix _ _ _ (nextV_le first0 valat0 j c l)]
  simp only [part0, form, row, mac, mix, nextV, ownV, shift, dest, rat, rlo, rn, et, ek]; try rfl
lemma part1_eq (j c l) : partG 1 j l (nextV first1 valat1 j c l) (ownV own1 valat1 j c l) = part1 j c l := …  -- left out, as it's much like another proof

lemma phi_zero (F : Facts) {i : ℕ} (hi : i < 7) (g s p) : phi i 0 g s p = ch i s p := by
  simp [phi, (fSec F i hi).1, par, sg, Psi, ch]
lemma expand_one (F : Facts) {j i : ℕ} (hj : j < 7 + 1) (hi : i < 7) (o gn s p gf s2 p2) :
    expand 1 j i o gn s p gf s2 p2 = re (o 0 0) * (ch i s p * ch 0 s2 p2) := by
  have := fun l hl => (((fLen F).2 j hj).2 l hl).1
  --> this : ∀ l < 103, ln 1 j l = if l = 0 then 1 else 0
  rw [expand, sum_eq_single_of_mem 0 (by simp) fun l hl h => by simp [this l (mem_range.1 hl), h], this 0 (by omega)]
  --> ⊢ (∑ k ∈ range (if 0 = 0 then 1 else 0), re (o 0 k) * phi i k gn s p) * phi 0 0 gf s2 p2 = …
  simp [phi_zero F hi, phi_zero F (i := 0) (by omega), mul_assoc]
lemma expand_zero (F : Facts) {j i : ℕ} (hj : j < 7 + 1) (hi : i < 7) (o o' gn gn' s p gf gf' s2 p2)
    (h : ∀ l < 103, ∀ k < 103, ¬(l = 0 ∧ k = 0) → re (o l k) * phi i k gn s p * phi 0 l gf s2 p2 = re (o' l k) * phi i k gn' s p * phi 0 l gf' s2 p2) :
    expand 0 j i o gn s p gf s2 p2 = expand 0 j i o' gn' s p gf' s2 p2 + (re (o 0 0) - re (o' 0 0)) * (ch i s p * ch 0 s2 p2) := by
  obtain ⟨h0, hl⟩ := (fLen F).2 j hj
  --> h0 : 0 < ln 0 j 0;  hl : ∀ l < 103, (ln 1 j l = if l = 0 then 1 else 0) ∧ ln 0 j l ≤ 103
  have h := fun l (m : l < 103) k (hk : k ∈ range (ln 0 j l)) n => sub_eq_zero.2 (h l m k ((mem_range.1 hk).trans_le (hl l m).2) n)
  --> h : ∀ l < 103, ∀ k ∈ range (ln 0 j l), ¬(l = 0 ∧ k = 0) → … - … = 0
  rw [← sub_eq_iff_eq_add']; simp only [expand, sum_mul, ← sum_sub_distrib]
  --> ⊢ ∑ x ∈ range 103, ∑ x_1 ∈ range (ln 0 j x), (re (o x x_1) * phi i x_1 gn s p * phi 0 x gf s2 p2 - re (o' x x_1) * phi i x_1 gn' s p * phi 0 x gf' s2 p2) = …
  rw [sum_eq_single_of_mem 0 (by simp) fun l m n => sum_eq_zero fun k hk => h l (mem_range.1 m) k hk (by omega),
    sum_eq_single_of_mem 0 (mem_range.2 h0) fun k hk n => h 0 (by omega) k hk (by omega)]
  --> ⊢ re (o 0 0) * phi i 0 gn s p * phi 0 0 gf s2 p2 - re (o' 0 0) * phi i 0 gn' s p * phi 0 0 gf' s2 p2 = …
  simp only [phi_zero F hi, phi_zero F (i := 0) (by omega)]; /-> ⊢ re (o 0 0) * ch i s p * ch 0 s2 p2 - re (o' 0 0) * ch i s p * ch 0 s2 p2 = … -/ ring

/-- The strip automaton's state, the gauge beside the near and far seams, and the cost so far less its rate. -/
structure Cl where
  (c gn gf : ℕ)
  acc : ℝ
def Cl.ok (C : Cl) (j : ℕ) : Prop := C.c < nC j ∧ C.gn < 4 ∧ C.gf < 4
def Cl.step (C : Cl) (j p w K : ℕ) : Cl :=
  ⟨dest j C.c (symbol j p w K C.gn), xo (xo C.gn (flp j p w K)) (shift j C.c (symbol j p w K C.gn) % 4),
    xo C.gf (shift j C.c (symbol j p w K C.gn) / 4), C.acc + gain j C.c (symbol j p w K C.gn) - rate j⟩
def Pot (j i : ℕ) (C : Cl) (s p s2 p2 : ℕ) : ℝ :=
  (C.acc + W j C.c / 4294967296) * (ch i s p * ch 0 s2 p2) + expand 0 j i (val0 j C.c) C.gn s p C.gf s2 p2

lemma Pot_dead (F : Facts) {j i s p : ℕ} (hj : j < 7 + 1) (hi : i < 7) (hS : s < nS i) (hp : p < 16) (C s2 p2) : Pot j i C 0 p s2 p2 = 0 := by
  rw [Pot, ch_zero F hi hS hp, expand, sum_eq_zero]; /-> ⊢ (C.acc + ↑(W j C.c) / 4294967296) * (0 * ch 0 s2 p2) + 0 = 0 -/ ring
  --> ⊢ ∀ x ∈ range 103, (∑ k ∈ range (ln 0 j x), re (val0 j C.c x k) * phi i k C.gn 0 p) * phi 0 x C.gf s2 p2 = 0
  intro l hl; rw [sum_eq_zero, zero_mul]; intro k hk
  --> l : ℕ;  hl : l ∈ range 103;  k : ℕ;  hk : k ∈ range (ln 0 j l)
  --> ⊢ re (val0 j C.c l k) * phi i k C.gn 0 p = 0
  rw [phi, Psi_zero F hi hS hp ((mem_range.1 hk).trans_le (((fLen F).2 j hj).2 l (mem_range.1 hl)).2)]; /-> ⊢ re (val0 j C.c l k) * (sg (par (sec i k) C.gn) * 0) = 0 -/ ring

lemma Pot_step (F : Facts) {j s p s2 p2 : ℕ} (hj : j < 7) (hS : s < nS j) (hp : p < 16) (hS2 : s2 < nS 0) (hp2 : p2 < 16)
    {C : Cl} (hC : C.ok j) : Pot j j C s p s2 p2 ≤ avg j s p (fun w K s' p' => Pot (j + 1) (nj j) (C.step j p w K) s' p' s2 p2)
      + ∑ v ∈ range 2, ∑ l ∈ range 103, near v j l s p * far l s2 p2 := by
  have z : 0 < 7 := by omega
  have hj0 : j < 7 + 1 := by omega
  have hj1 : j + 1 < 7 + 1 := by omega
  by_cases d2 : s2 = 0
  --> d2 : s2 = 0
  · have : ∀ j i C s p, Pot j i C s p 0 p2 = 0 := fun j i C s p => by
      --> hj : j✝ < 7;  hS : s✝ < nS j✝;  hp : p✝ < 16;  hC : C✝.ok j✝;  hj0 : j✝ < 7 + 1;  hj1 : j✝ + 1 < 7 + 1
      --> i : ℕ  ⊢ Pot j i C s p 0 p2 = 0
      rw [Pot, ch_zero F z hS2 hp2, expand, sum_eq_zero]; /-> ⊢ (C.acc + ↑(W j C.c) / 4294967296) * (ch i s p * 0) + 0 = 0 -/ ring
      --> ⊢ ∀ x ∈ range 103, (∑ k ∈ range (ln 0 j x), re (val0 j C.c x k) * phi i k C.gn s p) * phi 0 x C.gf 0 p2 = 0
      intro l hl; rw [phi.eq_1 0 l, Psi_zero F z hS2 hp2 (mem_range.1 hl)]; /-> l : ℕ;  hl : l ∈ range 103  ⊢ (∑ k ∈ range (ln 0 j l), re (val0 j C.c l k) * phi i k C.gn s p) * (sg (par (sec 0 l) C.gf) * 0) = 0 -/ ring
    simp [d2, this, avg, far, ch_zero F z hS2 hp2]
  --> d2 : ¬s2 = 0
  by_cases d1 : s = 0
  --> d1 : s = 0
  · rw [d1, Pot_dead F hj0 hj hS hp, avg, sum_eq_zero]
    --> ⊢ 0 ≤ 0 + ∑ v ∈ range 2, ∑ l ∈ range 103, near v j l 0 p * far l s2 p2
    · simp [near, ch_zero F hj hS hp]
    --> ⊢ ∀ x ∈ range 16, ∑ K ∈ range (nK j), pr x * Pot (j + 1) (nj j) (C.step j p x K) (nx j 0 (Fo j p x) K) (pn j p x) s2 p2 = 0
    refine fun w hw => sum_eq_zero fun K hK => ?_
    --> w : ℕ;  hw : w ∈ range 16;  K : ℕ;  hK : K ∈ range (nK j)
    --> ⊢ pr w * Pot (j + 1) (nj j) (C.step j p w K) (nx j 0 (Fo j p w) K) (pn j p w) s2 p2 = 0
    rw [mem_range] at hw hK
    --> hw : w < 16;  hK : K < nK j
    have := fP F j hj p hp w hw
    --> this : Fo j p w < nF j ∧ pn j p w < 16 ∧ Fo j (mp p) (mp w) = mF j (Fo j p w) ∧ pn j (mp p) (mp w) = mp (pn j p w) ∧ ∀ K < nK j, lam j (mp p) (mp w) (mK j (Fo j p w) K) + lam j p w K = 2 ∧ (j = 2 ∨ lam j p w K = 1) ∧ sym j p w K < nT j ∧ flp j p w K < 4
    rw [(fS F j hj s hS _ this.1 K hK).2.1, Pot_dead F hj1 (nj_lt j) (nx_lt F hj hS hp hw hK) this.2.1, mul_zero]
  --> d1 : ¬s = 0
  obtain ⟨hc, hg, hf⟩ := hC
  --> hc : C.c < nC j;  hg : C.gn < 4;  hf : C.gf < 4
  have h1 := ch_pos F hj hS hp d1
  --> h1 : 0 < ch j s p
  have h2 := ch_pos F z hS2 hp2 d2
  --> h2 : 0 < ch 0 s2 p2
  have L0 := layer F (v := 0) (by omega) hj hp hg C.gf h1 h2 (nextV_le first0 valat0 j C.c) (ownV_le own0 valat0 j C.c)
  --> L0 : expand 0 j j (ownV own0 valat0 j C.c) C.gn s p C.gf s2 p2 ≤ (avg j s p fun w K s' p' => expand 0 (j + 1) (nj j) (fun l k => nextV first0 valat0 j C.c l (symbol j p w K C.gn) k) (xo C.gn (flp j p w K)) s' p' C.gf s2 p2) + ↑(∑ l ∈ range 103, partG 0 j l (nextV first0 valat0 j C.c l) (ownV own0 valat0 j C.c l)) / 4503599627370496 * (ch j s p * ch 0 s2 p2) + ∑ l ∈ range 103, near 0 j l s p * far l s2 p2
  have L1 := layer F (v := 1) (by omega) hj hp hg C.gf h1 h2 (nextV_le first1 valat1 j C.c) (ownV_le own1 valat1 j C.c)
  --> L1 : expand 1 j j (ownV own1 valat1 j C.c) C.gn s p C.gf s2 p2 ≤ (avg j s p fun w K s' p' => expand 1 (j + 1) (nj j) (fun l k => nextV first1 valat1 j C.c l (symbol j p w K C.gn) k) (xo C.gn (flp j p w K)) s' p' C.gf s2 p2) + ↑(∑ l ∈ range 103, partG 1 j l (nextV first1 valat1 j C.c l) (ownV own1 valat1 j C.c l)) / 4503599627370496 * (ch j s p * ch 0 s2 p2) + ∑ l ∈ range 103, near 1 j l s p * far l s2 p2
  simp only [part0_eq, part1_eq] at L0 L1
  --> L0 : … ≤ … + ↑(∑ x ∈ range 103, part0 j C.c x) / 4503599627370496 * (ch j s p * ch 0 s2 p2) + …
  --> L1 : … ≤ … + ↑(∑ x ∈ range 103, part1 j C.c x) / 4503599627370496 * (ch j s p * ch 0 s2 p2) + …
  rw [show ∑ l ∈ range 103, part0 j C.c l = pen0 j C.c by rw [pen0, if_pos hc],
    expand_zero F hj0 hj _ (val0 j C.c) _ C.gn _ _ _ C.gf _ _ fun l _ k _ h => by rw [ownV, if_neg h, val0]] at L0
  --> L0 : expand 0 j j (val0 j C.c) C.gn s p C.gf s2 p2 + (re (ownV own0 valat0 j C.c 0 0) - re (val0 j C.c 0 0)) * (ch j s p * ch 0 s2 p2) ≤ … + ↑(pen0 j C.c) / 4503599627370496 * (ch j s p * ch 0 s2 p2) + …
  rw [show ∑ l ∈ range 103, part1 j C.c l = pen1 j C.c by rw [pen1, if_pos hc], expand_one F hj0 hj] at L1
  --> L1 : re (ownV own1 valat1 j C.c 0 0) * (ch j s p * ch 0 s2 p2) ≤ … + ↑(pen1 j C.c) / 4503599627370496 * (ch j s p * ch 0 s2 p2) + …
  have key : avg j s p (fun w K s' p' =>
      expand 0 (j + 1) (nj j) (fun l k => nextV first0 valat0 j C.c l (symbol j p w K C.gn) k) (xo C.gn (flp j p w K)) s' p' C.gf s2 p2
      + expand 1 (j + 1) (nj j) (fun l k => nextV first1 valat1 j C.c l (symbol j p w K C.gn) k) (xo C.gn (flp j p w K)) s' p' C.gf s2 p2
      + ch (nj j) s' p' * (ch 0 s2 p2 * (C.acc + W j C.c / 4294967296 + (pen0 j C.c + pen1 j C.c) / 4503599627370496
        + re (val0 j C.c 0 0) - re (ownV own0 valat0 j C.c 0 0) - re (ownV own1 valat1 j C.c 0 0))))
      ≤ avg j s p fun w K s' p' => Pot (j + 1) (nj j) (C.step j p w K) s' p' s2 p2 := by
    refine sum_le_sum fun w hw => sum_le_sum fun K hK => mul_le_mul_of_nonneg_left ?_ (pr_nonneg w)
    --> w : ℕ;  hw : w ∈ range 16;  K : ℕ;  hK : K ∈ range (nK j)
    --> ⊢ (fun w K s' p' => …) w K (nx j s (Fo j p w) K) (pn j p w) ≤ (fun w K s' p' => …) w K (nx j s (Fo j p w) K) (pn j p w)
    rw [mem_range] at hw hK
    --> hw : w < 16;  hK : K < nK j
    have := mul_le_mul_of_nonneg_right (fBellman F j hj _ hc _ (symbol_lt F hj hp hw hK hg))
      (mul_nonneg (ch_nonneg F (nj_lt j) (nx_lt F hj hS hp hw hK) (fP F j hj p hp w hw).2.1) h2.le)
    dsimp only
    --> ⊢ expand 0 (j + 1) (nj j) … (xo C.gn (flp j p w K)) (nx j s (Fo j p w) K) (pn j p w) C.gf s2 p2 + expand 1 (j + 1) (nj j) … (xo C.gn (flp j p w K)) (nx j s (Fo j p w) K) (pn j p w) C.gf s2 p2 + ch (nj j) (nx j s (Fo j p w) K) (pn j p w) * … ≤ Pot (j + 1) (nj j) (C.step j p w K) (nx j s (Fo j p w) K) (pn j p w) s2 p2
    rw [expand_one F hj1 (nj_lt j), expand_zero F hj1 (nj_lt j) _ (val0 (j + 1) (C.step j p w K).c) _ (C.step j p w K).gn _ _ _ (C.step j p w K).gf]
    · simp only [Pot, Cl.step, nextV, ownV, and_self, if_true, re]; linarith
    --> ⊢ ∀ l < 103, ∀ k < 103, ¬(l = 0 ∧ k = 0) → re (nextV first0 valat0 j C.c l (symbol j p w K C.gn) k) * phi (nj j) k (xo C.gn (flp j p w K)) (nx j s (Fo j p w) K) (pn j p w) * phi 0 l C.gf s2 p2 = re (val0 (j + 1) (C.step j p w K).c l k) * phi (nj j) k (C.step j p w K).gn (nx j s (Fo j p w) K) (pn j p w) * phi 0 l (C.step j p w K).gf s2 p2
    · intro l hl k hk h
      --> l : ℕ;  hl : l < 103;  k : ℕ;  hk : k < 103;  h : ¬(l = 0 ∧ k = 0)
      have s1 := (fSec F _ (nj_lt j)).2.1 k hk
      --> s1 : sec (nj j) k < 4
      have s2 := (fSec F 0 z).2.1 l hl
      --> hS2 : s2✝ < nS 0;  d2 : ¬s2✝ = 0;  h2 : 0 < ch 0 s2✝ p2
      --> L0 : expand 0 j j (val0 j C.c) C.gn s p C.gf s2✝ p2 + … * (ch j s p * ch 0 s2✝ p2) ≤ (avg j s p fun w K s' p' => expand 0 (j + 1) (nj j) … (xo C.gn (flp j p w K)) s' p' C.gf s2✝ p2) + ↑(pen0 j C.c) / 4503599627370496 * (ch j s p * ch 0 s2✝ p2) + ∑ l ∈ range 103, near 0 j l s p * far l s2✝ p2
      --> L1 : re (ownV own1 valat1 j C.c 0 0) * (ch j s p * ch 0 s2✝ p2) ≤ (avg j s p fun w K s' p' => expand 1 (j + 1) (nj j) … (xo C.gn (flp j p w K)) s' p' C.gf s2✝ p2) + ↑(pen1 j C.c) / 4503599627370496 * (ch j s p * ch 0 s2✝ p2) + ∑ l ∈ range 103, near 1 j l s p * far l s2✝ p2
      --> s2 : sec 0 l < 4  ⊢ … * phi 0 l C.gf s2✝ p2 = … * phi 0 l (C.step j p w K).gf s2✝ p2
      simp only [Cl.step, phi]
      rw [nextV, if_neg h, re_flip _ (min_le_left _ _), sg_add, val0, sg_xo s1 (xo_lt _ _) (by omega),
        sg_xo s2 hf (by unfold shift; omega)]; ring
  rw [avg_add, avg_add, avg_mul, avg_ch F hj hS hp] at key
  --> key : ((avg j s p fun w K s' p' => …) + avg j s p fun w K s' p' => …) + ch j s p * … ≤ …
  rw [sum_range_succ, sum_range_one, Pot]; /-> ⊢ (C.acc + ↑(W j C.c) / 4294967296) * (ch j s p * ch 0 s2 p2) + expand 0 j j (val0 j C.c) C.gn s p C.gf s2 p2 ≤ … + (∑ l ∈ range 103, near 0 j l s p * far l s2 p2 + ∑ l ∈ range 103, near 1 j l s p * far l s2 p2) -/ linarith

lemma Pot_turn (F : Facts) {C : Cl} (hc : C.c < nC 0) (s p s2 p2) :
    Pot 7 0 C s p s2 p2 = Pot 0 0 ⟨C.c, C.gf, C.gn, C.acc⟩ s2 p2 s p := by
  have e : ∀ j < 7 + 1, ∀ o gn s p gf s2 p2, expand 0 j 0 o gn s p gf s2 p2 =
      ∑ l ∈ range 103, ∑ k ∈ range 103, if k < ln 0 j l then re (o l k) * phi 0 k gn s p * phi 0 l gf s2 p2 else 0 :=
    fun j hj o gn s p gf s2 p2 => sum_congr rfl fun l hl => by rw [sum_cut (((fLen F).2 j hj).2 l (mem_range.1 hl)).2, sum_mul]
  simp only [Pot]
  --> ⊢ (C.acc + ↑(W 7 C.c) / 4294967296) * (ch 0 s p * ch 0 s2 p2) + expand 0 7 0 (val0 7 C.c) C.gn s p C.gf s2 p2 = (C.acc + ↑(W 0 C.c) / 4294967296) * (ch 0 s2 p2 * ch 0 s p) + expand 0 0 0 (val0 0 C.c) C.gf s2 p2 C.gn s p
  rw [fTurnW F _ hc, mul_comm (ch 0 s p), e _ (by omega), e _ (by omega), sum_comm]
  --> ⊢ (… + ∑ y ∈ range 103, ∑ x ∈ range 103, if y < ln 0 7 x then re (val0 7 C.c x y) * phi 0 y C.gn s p * phi 0 x C.gf s2 p2 else 0) = (C.acc + ↑(W 0 C.c) / 4294967296) * (ch 0 s2 p2 * ch 0 s p) + ∑ l ∈ range 103, ∑ k ∈ range 103, if k < ln 0 0 l then re (val0 0 C.c l k) * phi 0 k C.gf s2 p2 * phi 0 l C.gn s p else 0
  refine congrArg _ (sum_congr rfl fun k hk => sum_congr rfl fun l hl => ?_)
  --> k : ℕ;  hk : k ∈ range 103;  l : ℕ;  hl : l ∈ range 103
  --> ⊢ (if k < ln 0 7 l then re (val0 7 C.c l k) * phi 0 k C.gn s p * phi 0 l C.gf s2 p2 else 0) = if l < ln 0 0 k then re (val0 0 C.c k l) * phi 0 l C.gf s2 p2 * phi 0 k C.gn s p else 0
  have := fTurn F l (mem_range.1 hl) k (mem_range.1 hk)
  --> this : if k < ln 0 7 l then l < ln 0 0 k ∧ ∀ c < nC 0, val0 7 c l k = val0 0 c k l else ln 0 0 k ≤ l
  split_ifs at this with h
  --> h : k < ln 0 7 l;  this : l < ln 0 0 k ∧ ∀ c < nC 0, val0 7 c l k = val0 0 c k l
  · rw [if_pos h, if_pos this.1, this.2 _ hc]; /-> ⊢ re (val0 0 C.c k l) * phi 0 k C.gn s p * phi 0 l C.gf s2 p2 = … -/ ring
  --> h : ¬k < ln 0 7 l;  this : ln 0 0 k ≤ l
  · rw [if_neg h, if_neg (by omega)]

/-! ## The automata driven by random couplings -/

/-- The near and far seams, and the strip's state for each pair of queues of guesses. -/
structure St where
  (x p x2 p2 : ℕ)
  C : ℕ → ℕ → Cl
def St.ok (S : St) (j i : ℕ) : Prop :=
  S.x < nX i ∧ S.p < 16 ∧ S.x2 < nX 0 ∧ S.p2 < 16 ∧ ∀ q < nQ i, ∀ r < nQ 0, (S.C q r).ok j
def St.step (S : St) (j w : ℕ) : St := ⟨xn j S.x (Fo j S.p w), pn j S.p w, S.x2, S.p2,
  fun q r => (S.C (bk j S.x (Fo j S.p w) q) r).step j S.p w (kk j S.x (Fo j S.p w) q)⟩
def St.turn (S : St) : St := ⟨S.x2, S.p2, S.x, S.p, fun r q => ⟨(S.C q r).c, (S.C q r).gf, (S.C q r).gn, (S.C q r).acc⟩⟩
def St.visit (S : St) (ω : ℕ → ℕ) : ℕ → St
  | 0 => S
  | j + 1 => (S.visit ω j).step j (ω j)
def start : St := ⟨0, 0, 0, 0, fun _ _ => ⟨0, 0, 0, 0⟩⟩
def run (ω : ℕ → ℕ → ℕ) : ℕ → St
  | 0 => start
  | v + 1 => ((run ω v).visit (ω v) 7).turn

lemma visit_ok (F : Facts) {S : St} (h : S.ok 0 0) {ω : ℕ → ℕ} (hω : ∀ j, ω j < 16) : ∀ j ≤ 7, (S.visit ω j).ok j (j % 7)
  | 0, _ => h
  | j + 1, hj => by
    --> ⊢ (S.visit ω (j + 1)).ok (j + 1) ((j + 1) % 7)
    have := visit_ok F h hω j (by omega)
    --> this : (S.visit ω j).ok j (j % 7)
    rw [Nat.mod_eq_of_lt hj] at this
    --> this : (S.visit ω j).ok j j
    obtain ⟨h1, h2, h3, h4, h5⟩ := this
    --> h1 : (S.visit ω j).x < nX j;  h2 : (S.visit ω j).p < 16;  h3 : (S.visit ω j).x2 < nX 0
    --> h4 : (S.visit ω j).p2 < 16;  h5 : ∀ q < nQ j, ∀ r < nQ 0, ((S.visit ω j).C q r).ok j
    have a := fP F j hj _ h2 _ (hω j)
    have b := fX F j hj _ h1 _ a.1
    refine ⟨b.1, a.2.1, h3, h4, fun q hq r hr => ?_⟩
    --> q : ℕ;  hq : q < nQ ((j + 1) % 7);  r : ℕ;  hr : r < nQ 0  ⊢ ((S.visit ω (j + 1)).C q r).ok (j + 1)
    have c := b.2.2.1 q hq
    have d := h5 _ c.1 r hr
    --> d : ((S.visit ω j).C (bk j (S.visit ω j).x (Fo j (S.visit ω j).p (ω j)) q) r).ok j
    exact ⟨(fDom F j hj _ d.1 _ (symbol_lt F hj h2 (hω j) c.2.1 d.2.1)).1, xo_lt _ _, xo_lt _ _⟩
lemma visit_ok' (F : Facts) {S : St} (h : S.ok 0 0) {ω : ℕ → ℕ} (hω : ∀ j, ω j < 16) {j} (hj : j < 7) : (S.visit ω j).ok j j := by
  have := visit_ok F h hω j hj.le; /-> this : (S.visit ω j).ok j (j % 7) -/ rwa [Nat.mod_eq_of_lt hj] at this
lemma turn_ok (F : Facts) {S : St} (h : S.ok 7 0) : S.turn.ok 0 0 := by
  obtain ⟨h1, h2, h3, h4, h5⟩ := h
  --> h1 : S.x < nX 0;  h2 : S.p < 16;  h3 : S.x2 < nX 0;  h4 : S.p2 < 16
  --> h5 : ∀ q < nQ 0, ∀ r < nQ 0, (S.C q r).ok 7
  exact ⟨h3, h4, h1, h2, fun r hr q hq => ⟨(h5 q hq r hr).1.trans_eq (fLen F).1, (h5 q hq r hr).2.2, (h5 q hq r hr).2.1⟩⟩
lemma run_ok (F : Facts) {ω : ℕ → ℕ → ℕ} (hω : ∀ v j, ω v j < 16) : ∀ v, (run ω v).ok 0 0
  | 0 => by simp [run, start, St.ok, Cl.ok, (fPos F).2.2]
  | v + 1 => turn_ok F (visit_ok F (run_ok F hω v) (hω v) 7 le_rfl)

/-- Each new queue comes from exactly one old queue and guess that haven't been rejected. -/
lemma queues (F : Facts) {j x p : ℕ} (hj : j < 7) (hx : x < nX j) (hp : p < 16) (G : ℕ → ℕ → ℕ → ℕ → ℕ → ℝ)
    (h0 : 0 < nS (nj j) → ∀ q w K, ∀ p < 16, G q w K 0 p = 0) :
    ∑ q ∈ range (nQ j), avg j (hom j x q) p (G q) = ∑ w ∈ range 16, pr w * ∑ q ∈ range (nQ (nj j)),
      G (bk j x (Fo j p w) q) w (kk j x (Fo j p w) q) (hom (nj j) (xn j x (Fo j p w)) q) (pn j p w) := by
  simp only [avg]; rw [sum_comm]; refine sum_congr rfl fun w hw => ?_
  --> w : ℕ;  hw : w ∈ range 16
  --> ⊢ ∑ x_1 ∈ range (nQ j), ∑ K ∈ range (nK j), pr w * G x_1 w K (nx j (hom j x x_1) (Fo j p w) K) (pn j p w) = …
  rw [mem_range] at hw
  --> hw : w < 16
  have a := fP F j hj p hp w hw
  --> a : Fo j p w < nF j ∧ pn j p w < 16 ∧ Fo j (mp p) (mp w) = mF j (Fo j p w) ∧ pn j (mp p) (mp w) = mp (pn j p w) ∧ ∀ K < nK j, lam j (mp p) (mp w) (mK j (Fo j p w) K) + lam j p w K = 2 ∧ (j = 2 ∨ lam j p w K = 1) ∧ sym j p w K < nT j ∧ flp j p w K < 4
  obtain ⟨-, -, b, c⟩ := fX F j hj x hx _ a.1
  --> c : ∀ q < nQ j, ∀ K < nK j, nx j (hom j x q) (Fo j p w) K = 0 ∨ fw j q K < nQ (nj j) ∧ bk j x (Fo j p w) (fw j q K) = q ∧ kk j x (Fo j p w) (fw j q K) = K
  simp only [← mul_sum]; rw [← sum_product']; congr 1; symm
  --> ⊢ … = ∑ x_1 ∈ range (nQ j) ×ˢ range (nK j), G x_1.1 w x_1.2 (nx j (hom j x x_1.1) (Fo j p w) x_1.2) (pn j p w)
  refine sum_of_injOn (fun q => (bk j x (Fo j p w) q, kk j x (Fo j p w) q)) ?_ ?_ ?_ ?_
  --> ⊢ Set.InjOn (fun q => (bk j x (Fo j p w) q, kk j x (Fo j p w) q)) ↑(range (nQ (nj j)))
  · intro q hq r hr e
    --> q : ℕ;  hq : q ∈ ↑(range (nQ (nj j)));  r : ℕ;  hr : r ∈ ↑(range (nQ (nj j)))
    --> e : (fun q => (bk j x (Fo j p w) q, kk j x (Fo j p w) q)) q = (fun q => (bk j x (Fo j p w) q, kk j x (Fo j p w) q)) r
    --> ⊢ q = r
    simp only [coe_range, Set.mem_Iio, Prod.mk.injEq] at hq hr e
    --> hq : q < nQ (nj j);  hr : r < nQ (nj j)
    --> e : bk j x (Fo j p w) q = bk j x (Fo j p w) r ∧ kk j x (Fo j p w) q = kk j x (Fo j p w) r
    rw [← (b q hq).2.2.1, e.1, e.2, (b r hr).2.2.1]
  --> ⊢ Set.MapsTo (fun q => (bk j x (Fo j p w) q, kk j x (Fo j p w) q)) ↑(range (nQ (nj j))) ↑(range (nQ j) ×ˢ range (nK j))
  · intro q hq; have := b q (by simpa using hq); /-> q : ℕ;  hq : q ∈ ↑(range (nQ (nj j)))  ⊢ (fun q => (bk j x (Fo j p w) q, kk j x (Fo j p w) q)) q ∈ ↑(range (nQ j) ×ˢ range (nK j)) -/ simp [this.1, this.2.1]
  --> ⊢ ∀ i ∈ range (nQ j) ×ˢ range (nK j), i ∉ (fun q => (bk j x (Fo j p w) q, kk j x (Fo j p w) q)) '' ↑(range (nQ (nj j))) → G i.1 w i.2 (nx j (hom j x i.1) (Fo j p w) i.2) (pn j p w) = 0
  · rintro ⟨q, K⟩ m n
    --> q K : ℕ;  m : (q, K) ∈ range (nQ j) ×ˢ range (nK j)
    --> n : (q, K) ∉ (fun q => (bk j x (Fo j p w) q, kk j x (Fo j p w) q)) '' ↑(range (nQ (nj j)))
    --> ⊢ G (q, K).1 w (q, K).2 (nx j (hom j x (q, K).1) (Fo j p w) (q, K).2) (pn j p w) = 0
    simp only [mem_product, mem_range] at m
    --> m : q < nQ j ∧ K < nK j
    rcases c q m.1 K m.2 with e | e
    --> e : nx j (hom j x q) (Fo j p w) K = 0
    · have := nx_lt F hj (fHom F j hj x hx q m.1) hp hw m.2
      --> this : nx j (hom j x q) (Fo j p w) K < nS (nj j)
      simp only [e]; /-> ⊢ G q w K 0 (pn j p w) = 0 -/ exact h0 (by omega) _ _ _ _ a.2.1
    --> e : fw j q K < nQ (nj j) ∧ bk j x (Fo j p w) (fw j q K) = q ∧ kk j x (Fo j p w) (fw j q K) = K
    · exact absurd ⟨fw j q K, by simpa using e.1, by simp [e.2]⟩ n
  --> ⊢ ∀ i ∈ range (nQ (nj j)), G (bk j x (Fo j p w) i) w (kk j x (Fo j p w) i) (hom (nj j) (xn j x (Fo j p w)) i) (pn j p w) = G (bk j x (Fo j p w) i, kk j x (Fo j p w) i).1 w (bk j x (Fo j p w) i, kk j x (Fo j p w) i).2 (nx j (hom j x (bk j x (Fo j p w) i, kk j x (Fo j p w) i).1) (Fo j p w) (bk j x (Fo j p w) i, kk j x (Fo j p w) i).2) (pn j p w)
  · intro q hq; /-> q : ℕ;  hq : q ∈ range (nQ (nj j))  ⊢ G (bk j x (Fo j p w) q) w (kk j x (Fo j p w) q) (hom (nj j) (xn j x (Fo j p w)) q) (pn j p w) = G (bk j x (Fo j p w) q, kk j x (Fo j p w) q).1 w (bk j x (Fo j p w) q, kk j x (Fo j p w) q).2 (nx j (hom j x (bk j x (Fo j p w) q, kk j x (Fo j p w) q).1) (Fo j p w) (bk j x (Fo j p w) q, kk j x (Fo j p w) q).2) (pn j p w) -/ simp only [(b q (mem_range.1 hq)).2.2.2.1]

def obs (i x p : ℕ) (g : ℕ → ℕ → ℝ) : ℝ := ∑ q ∈ range (nQ i), g (hom i x q) p
def St.tot (S : St) (j i : ℕ) : ℝ :=
  ∑ q ∈ range (nQ i), ∑ r ∈ range (nQ 0), Pot j i (S.C q r) (hom i S.x q) S.p (hom 0 S.x2 r) S.p2

lemma tot_step (F : Facts) {S : St} {j} (hj : j < 7) (h : S.ok j j) : S.tot j j ≤
    ∑ w ∈ range 16, pr w * (S.step j w).tot (j + 1) (nj j)
      + ∑ v ∈ range 2, ∑ l ∈ range 103, obs j S.x S.p (near v j l) * obs 0 S.x2 S.p2 (far l) := by
  obtain ⟨h1, h2, h3, h4, h5⟩ := h
  --> h1 : S.x < nX j;  h2 : S.p < 16;  h3 : S.x2 < nX 0;  h4 : S.p2 < 16
  --> h5 : ∀ q < nQ j, ∀ r < nQ 0, (S.C q r).ok j
  refine (sum_le_sum fun q hq => sum_le_sum fun r hr => Pot_step F hj (fHom F j hj _ h1 q (mem_range.1 hq)) h2
    (fHom F 0 (by omega) _ h3 r (mem_range.1 hr)) h4 (h5 q (mem_range.1 hq) r (mem_range.1 hr))).trans (le_of_eq ?_)
  --> ⊢ ∑ i ∈ range (nQ j), ∑ i_1 ∈ range (nQ 0), ((avg j (hom j S.x i) S.p fun w K s' p' => Pot (j + 1) (nj j) ((S.C i i_1).step j S.p w K) s' p' (hom 0 S.x2 i_1) S.p2) + ∑ v ∈ range 2, ∑ l ∈ range 103, near v j l (hom j S.x i) S.p * far l (hom 0 S.x2 i_1) S.p2) = …
  simp only [sum_add_distrib, ← avg_sum]
  --> ⊢ (∑ x ∈ range (nQ j), avg j (hom j S.x x) S.p fun w K s p => ∑ l ∈ range (nQ 0), Pot (j + 1) (nj j) ((S.C x l).step j S.p w K) s p (hom 0 S.x2 l) S.p2) + ∑ x ∈ range (nQ j), ∑ x_1 ∈ range (nQ 0), ∑ v ∈ range 2, ∑ l ∈ range 103, near v j l (hom j S.x x) S.p * far l (hom 0 S.x2 x_1) S.p2 = …
  refine congrArg₂ (· + ·) ?_ ?_
  --> ⊢ (∑ x ∈ range (nQ j), avg j (hom j S.x x) S.p fun w K s p => ∑ l ∈ range (nQ 0), Pot (j + 1) (nj j) ((S.C x l).step j S.p w K) s p (hom 0 S.x2 l) S.p2) = ∑ w ∈ range 16, pr w * (S.step j w).tot (j + 1) (nj j)
  · exact queues F hj h1 h2 _ fun hS q w K p hp => sum_eq_zero fun r _ => Pot_dead F (by omega) (nj_lt j) hS hp _ _ _
  --> ⊢ ∑ x ∈ range (nQ j), ∑ x_1 ∈ range (nQ 0), ∑ v ∈ range 2, ∑ l ∈ range 103, near v j l (hom j S.x x) S.p * far l (hom 0 S.x2 x_1) S.p2 = ∑ v ∈ range 2, ∑ l ∈ range 103, obs j S.x S.p (near v j l) * obs 0 S.x2 S.p2 (far l)
  · simp only [obs, sum_mul_sum]
    --> ⊢ … = ∑ x ∈ range 2, ∑ l ∈ range 103, ∑ i ∈ range (nQ j), ∑ j_1 ∈ range (nQ 0), near x j l (hom j S.x i) S.p * far l (hom 0 S.x2 j_1) S.p2
    simp only [sum_comm (t := range 2)]; refine sum_congr rfl fun v _ => ?_
    --> v : ℕ;  x✝ : v ∈ range 2
    --> ⊢ ∑ x ∈ range (nQ j), ∑ x_1 ∈ range (nQ 0), … = ∑ l ∈ range 103, ∑ i ∈ range (nQ j), ∑ j_1 ∈ range (nQ 0), near v j l (hom j S.x i) S.p * far l (hom 0 S.x2 j_1) S.p2
    simp only [sum_comm (t := range 103)]

lemma tot_turn (F : Facts) {S : St} (h : S.ok 7 0) : S.turn.tot 0 0 = S.tot 7 0 := by
  rw [St.tot, sum_comm]
  --> ⊢ ∑ y ∈ range (nQ 0), ∑ x ∈ range (nQ 0), Pot 0 0 (S.turn.C x y) (hom 0 S.turn.x x) S.turn.p (hom 0 S.turn.x2 y) S.turn.p2 = S.tot 7 0
  exact sum_congr rfl fun q hq => sum_congr rfl fun r hr =>
    (Pot_turn F ((h.2.2.2.2 q (mem_range.1 hq) r (mem_range.1 hr)).1.trans_eq (fLen F).1) _ _ _ _).symm

def mean (n j : ℕ) (g : ℕ → ℕ → ℝ) : ℝ := ∑ s ∈ range (nS j), ∑ p ∈ range 16, law (min n n0) j s p / ls * g s p
def good (g : ℕ → ℕ → ℝ) : Prop := (∀ s p, 0 ≤ g s p) ∧ ∀ p < 16, g 0 p = 0

lemma mean_step (F : Facts) {j} (hj : j < 7) (n) {g} (hg : good g) :
    mean n j (fun s p => avg j s p fun _ _ => g) ≤ mean (n + (j + 1) / 7) (nj j) g := by
  have hn : min n n0 < n0 + 1 := by omega
  have hl := (fPos F).2.1
  --> hl : 0 < ls
  have hd := den4_pos
  --> hd : 0 < den4
  let E : ℕ → ℕ → ℕ → ℝ := fun s f t => ∑ p2 ∈ range 16, (∑ p ∈ range 16, ker j f p p2 * law (min n n0) j s p) / den4 / ls * g t p2
  have E0 : ∀ s < nS j, ∀ f t, 0 ≤ E s f t := fun s hS f t => sum_nonneg fun p2 _ => mul_nonneg (div_nonneg (div_nonneg
    (sum_nonneg fun p hp => mul_nonneg (sum_nonneg fun w _ => by split_ifs; /-> s : ℕ;  hS : s < nS j;  f t p2 : ℕ;  x✝¹ : p2 ∈ range 16;  p : ℕ;  hp : p ∈ range 16;  w : ℕ;  x✝ : w ∈ range 16;  h✝ : Fo j p w = f ∧ pn j p w = p2  ⊢ 0 ≤ wt w -/ exacts [wt_nonneg w, le_rfl])
      (fLaw0 F _ hn j hj s hS p (mem_range.1 hp))) hd.le) hl.le) (hg.1 _ _)
  calc _ = ∑ e ∈ range (nS j) ×ˢ range (nK j) ×ˢ range (nF j), E e.1 e.2.2 (nx j e.1 e.2.2 e.2.1) := by
        simp only [sum_product, mean, avg, mul_sum]; refine sum_congr rfl fun s _ => ?_
        --> s : ℕ;  x✝ : s ∈ range (nS j)
        --> ⊢ ∑ x ∈ range 16, ∑ x_1 ∈ range 16, ∑ i ∈ range (nK j), law (min n n0) j s x / ls * (pr x_1 * g (nx j s (Fo j x x_1) i) (pn j x x_1)) = ∑ x ∈ range (nK j), ∑ x_1 ∈ range (nF j), E s x_1 (nx j s x_1 x)
        simp only [sum_comm (t := range (nK j))]; refine sum_congr rfl fun K _ => ?_
        --> K : ℕ;  x✝ : K ∈ range (nK j)
        --> ⊢ ∑ x ∈ range 16, ∑ x_1 ∈ range 16, law (min n n0) j s x / ls * (pr x_1 * g (nx j s (Fo j x x_1) K) (pn j x x_1)) = ∑ x ∈ range (nF j), E s x (nx j s x K)
        simp only [E, ker, sum_div, sum_mul]; symm
        --> ⊢ ∑ x ∈ range (nF j), ∑ x_1 ∈ range 16, ∑ x_2 ∈ range 16, ∑ i ∈ range 16, (if Fo j x_2 i = x ∧ pn j x_2 i = x_1 then wt i else 0) * law (min n n0) j s x_2 / den4 / ls * g (nx j s x K) x_1 = …
        rw [sum_congr rfl fun f _ => sum_comm, sum_comm]; refine sum_congr rfl fun p hp => ?_
        --> p : ℕ;  hp : p ∈ range 16
        --> ⊢ ∑ x ∈ range (nF j), ∑ x_1 ∈ range 16, ∑ i ∈ range 16, (if Fo j p i = x ∧ pn j p i = x_1 then wt i else 0) * law (min n n0) j s p / den4 / ls * g (nx j s x K) x_1 = ∑ x ∈ range 16, law (min n n0) j s p / ls * (pr x * g (nx j s (Fo j p x) K) (pn j p x))
        rw [sum_congr rfl fun f _ => sum_comm, sum_comm]; refine sum_congr rfl fun w hw => ?_
        --> w : ℕ;  hw : w ∈ range 16
        --> ⊢ ∑ x ∈ range (nF j), ∑ x_1 ∈ range 16, (if Fo j p w = x ∧ pn j p w = x_1 then wt w else 0) * law (min n n0) j s p / den4 / ls * g (nx j s x K) x_1 = law (min n n0) j s p / ls * (pr w * g (nx j s (Fo j p w) K) (pn j p w))
        have a := fP F j hj p (mem_range.1 hp) w (mem_range.1 hw)
        --> a : Fo j p w < nF j ∧ pn j p w < 16 ∧ Fo j (mp p) (mp w) = mF j (Fo j p w) ∧ pn j (mp p) (mp w) = mp (pn j p w) ∧ ∀ K < nK j, lam j (mp p) (mp w) (mK j (Fo j p w) K) + lam j p w K = 2 ∧ (j = 2 ∨ lam j p w K = 1) ∧ sym j p w K < nT j ∧ flp j p w K < 4
        rw [sum_eq_single_of_mem _ (mem_range.2 a.1) fun f _ h => by simp [h.symm],
          sum_eq_single_of_mem _ (mem_range.2 a.2.1) fun f _ h => by simp [h.symm], if_pos ⟨rfl, rfl⟩, pr]; /-> ⊢ wt w * law (min n n0) j s p / den4 / ls * g (nx j s (Fo j p w) K) (pn j p w) = law (min n n0) j s p / ls * (wt w / den4 * g (nx j s (Fo j p w) K) (pn j p w)) -/ ring
    _ = ∑ e ∈ range (nS j) ×ˢ range (nK j) ×ˢ range (nF j) with nx j e.1 e.2.2 e.2.1 ≠ 0, E e.1 e.2.2 (nx j e.1 e.2.2 e.2.1) := by
        symm; apply sum_filter_of_ne; intro e _ h z; apply h
        --> e : ℕ × ℕ × ℕ;  a✝ : e ∈ range (nS j) ×ˢ range (nK j) ×ˢ range (nF j)
        --> h : E e.1 e.2.2 (nx j e.1 e.2.2 e.2.1) ≠ 0;  z : nx j e.1 e.2.2 e.2.1 = 0
        --> ⊢ E e.1 e.2.2 (nx j e.1 e.2.2 e.2.1) = 0
        rw [z]; /-> ⊢ E e.1 e.2.2 0 = 0 -/ exact sum_eq_zero fun p hp => by rw [hg.2 p (mem_range.1 hp), mul_zero]
    _ ≤ ∑ e ∈ (range (nS (nj j))).sigma fun t => range (deg j t), E (ps j e.1 e.2) (pF j e.1 e.2) e.1 := by
        set A := (range (nS j) ×ˢ range (nK j) ×ˢ range (nF j)).filter fun e => nx j e.1 e.2.2 e.2.1 ≠ 0 with hA
        --> ⊢ ∑ e ∈ A, E e.1 e.2.2 (nx j e.1 e.2.2 e.2.1) ≤ …
        let ι : ℕ × ℕ × ℕ → Σ _ : ℕ, ℕ := fun e => ⟨nx j e.1 e.2.2 e.2.1, rank j e.1 e.2.2 e.2.1⟩
        have key : ∀ e ∈ A, (ι e).1 < nS (nj j) ∧ (ι e).2 < deg j (ι e).1 ∧ ps j (ι e).1 (ι e).2 = e.1 ∧
            pF j (ι e).1 (ι e).2 = e.2.2 ∧ pK j (ι e).1 (ι e).2 = e.2.1 := fun e h => by
          --> e : ℕ × ℕ × ℕ;  h : e ∈ A
          --> ⊢ (ι e).fst < nS (nj j) ∧ (ι e).snd < deg j (ι e).fst ∧ ps j (ι e).fst (ι e).snd = e.1 ∧ pF j (ι e).fst (ι e).snd = e.2.2 ∧ pK j (ι e).fst (ι e).snd = e.2.1
          simp only [hA, mem_filter, mem_product, mem_range] at h
          --> h : (e.1 < nS j ∧ e.2.1 < nK j ∧ e.2.2 < nF j) ∧ nx j e.1 e.2.2 e.2.1 ≠ 0
          have := fS F j hj _ h.1.1 _ h.1.2.2 _ h.1.2.1
          --> this : nx j e.1 e.2.2 e.2.1 < nS (nj j) ∧ nx j 0 e.2.2 e.2.1 = 0 ∧ (nx j e.1 e.2.2 e.2.1 = 0 ∨ rank j e.1 e.2.2 e.2.1 < deg j (nx j e.1 e.2.2 e.2.1) ∧ ps j (nx j e.1 e.2.2 e.2.1) (rank j e.1 e.2.2 e.2.1) = e.1 ∧ pF j (nx j e.1 e.2.2 e.2.1) (rank j e.1 e.2.2 e.2.1) = e.2.2 ∧ pK j (nx j e.1 e.2.2 e.2.1) (rank j e.1 e.2.2 e.2.1) = e.2.1)
          exact ⟨this.1, this.2.2.resolve_left h.2⟩
        refine le_trans (le_of_eq ?_) (sum_le_sum_of_subset_of_nonneg (s := A.image ι) ?_ fun e h _ => ?_)
        --> ⊢ ∑ e ∈ A, E e.1 e.2.2 (nx j e.1 e.2.2 e.2.1) = ∑ i ∈ image ι A, E (ps j i.fst i.snd) (pF j i.fst i.snd) i.fst
        · rw [sum_image]
          --> ⊢ … = ∑ x ∈ A, E (ps j (ι x).fst (ι x).snd) (pF j (ι x).fst (ι x).snd) (ι x).fst
          · exact sum_congr rfl fun e h => by rw [(key e h).2.2.1, (key e h).2.2.2.1]
          --> ⊢ Set.InjOn ι ↑A
          · intro a ha b hb e
            --> a : ℕ × ℕ × ℕ;  ha : a ∈ ↑A;  b : ℕ × ℕ × ℕ;  hb : b ∈ ↑A;  e : ι a = ι b  ⊢ a = b
            have a := key a ha; have b := key b hb; rw [e] at a
            --> ha : a✝ ∈ ↑A;  hb : b✝ ∈ ↑A;  e : ι a✝ = ι b✝
            --> a : (ι b✝).fst < nS (nj j) ∧ (ι b✝).snd < deg j (ι b✝).fst ∧ ps j (ι b✝).fst (ι b✝).snd = a✝.1 ∧ pF j (ι b✝).fst (ι b✝).snd = a✝.2.2 ∧ pK j (ι b✝).fst (ι b✝).snd = a✝.2.1
            --> b : (ι b✝).fst < nS (nj j) ∧ (ι b✝).snd < deg j (ι b✝).fst ∧ ps j (ι b✝).fst (ι b✝).snd = b✝.1 ∧ pF j (ι b✝).fst (ι b✝).snd = b✝.2.2 ∧ pK j (ι b✝).fst (ι b✝).snd = b✝.2.1
            --> ⊢ a✝ = b✝
            ext <;> omega
        --> ⊢ image ι A ⊆ (range (nS (nj j))).sigma fun t => range (deg j t)
        · exact image_subset_iff.2 fun e h => mem_sigma.2 ⟨mem_range.2 (key e h).1, mem_range.2 (key e h).2.1⟩
        --> e : (_ : ℕ) × ℕ;  h : e ∈ (range (nS (nj j))).sigma fun t => range (deg j t);  x✝ : e ∉ image ι A
        --> ⊢ 0 ≤ E (ps j e.fst e.snd) (pF j e.fst e.snd) e.fst
        · simp only [mem_sigma, mem_range] at h; /-> h : e.fst < nS (nj j) ∧ e.snd < deg j e.fst -/ exact E0 _ (fPs F j hj _ h.1 _ h.2) _ _
    _ ≤ _ := by
        rw [sum_sigma]; refine sum_le_sum fun t ht => ?_
        --> t : ℕ;  ht : t ∈ range (nS (nj j))
        --> ⊢ ∑ s ∈ range (deg j t), E (ps j ⟨t, s⟩.fst ⟨t, s⟩.snd) (pF j ⟨t, s⟩.fst ⟨t, s⟩.snd) ⟨t, s⟩.fst ≤ ∑ p ∈ range 16, law (min (n + (j + 1) / 7) n0) (nj j) t p / ls * g t p
        simp only [E]; rw [sum_comm]; refine sum_le_sum fun p hp => ?_
        --> p : ℕ;  hp : p ∈ range 16
        --> ⊢ ∑ x ∈ range (deg j t), (∑ p_1 ∈ range 16, ker j (pF j t x) p_1 p * law (min n n0) j (ps j t x) p_1) / den4 / ls * g t p ≤ …
        have := fLaw F _ hn j hj t (mem_range.1 ht) p (mem_range.1 hp)
        --> this : (∑ r ∈ range (deg j t), ∑ p_1 ∈ range 16, if ker j (pF j t r) p_1 p = 0 then 0 else ker j (pF j t r) p_1 p * law (min n n0) j (ps j t r) p_1) ≤ den4 * law (min (min n n0 + (j + 1) / 7) n0) (nj j) t p
        have e : ∀ a b : ℝ, (if a = 0 then 0 else a * b) = a * b := fun a b => by split_ifs with h <;> simp [h]
        simp only [e] at this
        --> this : ∑ x ∈ range (deg j t), ∑ x_1 ∈ range 16, ker j (pF j t x) x_1 p * law (min n n0) j (ps j t x) x_1 ≤ …
        rw [show min (min n n0 + (j + 1) / 7) n0 = min (n + (j + 1) / 7) n0 by omega, ← div_le_iff₀' hd] at this
        --> this : (∑ x ∈ range (deg j t), …) / den4 ≤ law (min (n + (j + 1) / 7) n0) (nj j) t p
        rw [← sum_mul, ← sum_div, ← sum_div]
        --> ⊢ (∑ i ∈ range (deg j t), ∑ p_1 ∈ range 16, ker j (pF j t i) p_1 p * law (min n n0) j (ps j t i) p_1) / den4 / ls * g t p ≤ …
        exact mul_le_mul_of_nonneg_right (div_le_div_of_nonneg_right this hl.le) (hg.1 _ _)

def loss (v j : ℕ) : ℝ := ∑ u ∈ range 2, ∑ l ∈ range 103, mean (v / 2) j (near u j l) * mean ((v + 1) / 2) 0 (far l)

lemma loss_le (F : Facts) {v j} (hv : 2 * n0 ≤ v) (hj : j < 7) : loss v j ≤ kappa j := by
  have z : 0 < 7 := by omega
  have e : ∀ l, mean ((v + 1) / 2) 0 (far l) = mom l := fun l => by
    --> l : ℕ  ⊢ mean ((v + 1) / 2) 0 (far l) = mom l
    rw [mean, min_eq_right (by omega)]; refine sum_congr rfl fun s hS => sum_congr rfl fun p hp => ?_
    --> s : ℕ;  hS : s ∈ range (nS 0);  p : ℕ;  hp : p ∈ range 16
    --> ⊢ law n0 0 s p / ls * far l s p = if s = 0 then 0 else law n0 0 s p / ls * (Psi 0 l s p ^ 2 / (hI 0 s p / hs))
    rw [mem_range] at hS hp
    --> hS : s < nS 0;  hp : p < 16
    rw [far, abs_of_nonneg (ch_nonneg F z hS hp)]; split_ifs with h
    --> h : s = 0  ⊢ law n0 0 s p / ls * (Psi 0 l s p ^ 2 / ch 0 s p) = 0
    · simp [h, ch_zero F z hS hp]
    --> h : ¬s = 0
    --> ⊢ law n0 0 s p / ls * (Psi 0 l s p ^ 2 / ch 0 s p) = law n0 0 s p / ls * (Psi 0 l s p ^ 2 / (hI 0 s p / hs))
    · rfl
  simp only [loss, e]
  --> ⊢ ∑ x ∈ range 2, ∑ x_1 ∈ range 103, mean (v / 2) j (near x j x_1) * mom x_1 ≤ kappa j
  simp only [mean, min_eq_right (show n0 ≤ v / 2 by omega), sum_mul, kappa]
  --> ⊢ ∑ x ∈ range 2, ∑ x_1 ∈ range 103, ∑ x_2 ∈ range (nS j), ∑ i ∈ range 16, law n0 j x_2 i / ls * near x j x_1 x_2 i * mom x_1 ≤ ∑ s ∈ range (nS j), ∑ p ∈ range 16, if s = 0 then 0 else law n0 j s p / ls * ((↑(spread j s p) / 4503599627370496 + ∑ b ∈ range 4, ∑ i ∈ range (2 * words (group 2 j 0 b)), 25 * mu j b i ^ 2) / (hI j s p / hs))
  rw [sum_congr rfl fun _ _ => sum_comm, sum_comm]; refine sum_le_sum fun s hS => ?_
  --> s : ℕ;  hS : s ∈ range (nS j)
  --> ⊢ ∑ x ∈ range 2, ∑ x_1 ∈ range 103, ∑ i ∈ range 16, law n0 j s i / ls * near x j x_1 s i * mom x_1 ≤ …
  rw [sum_congr rfl fun _ _ => sum_comm, sum_comm]; refine sum_le_sum fun p hp => ?_
  --> p : ℕ;  hp : p ∈ range 16
  --> ⊢ ∑ x ∈ range 2, ∑ x_1 ∈ range 103, law n0 j s p / ls * near x j x_1 s p * mom x_1 ≤ …
  rw [mem_range] at hS hp
  --> hS : s < nS j;  hp : p < 16
  split_ifs with h
  --> h : s = 0  ⊢ ∑ x ∈ range 2, ∑ x_1 ∈ range 103, law n0 j s p / ls * near x j x_1 s p * mom x_1 ≤ 0
  · simp [h, near, ch_zero F hj hS hp]
  --> h : ¬s = 0
  --> ⊢ ∑ x ∈ range 2, ∑ x_1 ∈ range 103, law n0 j s p / ls * near x j x_1 s p * mom x_1 ≤ law n0 j s p / ls * ((↑(spread j s p) / 4503599627370496 + ∑ b ∈ range 4, ∑ i ∈ range (2 * words (group 2 j 0 b)), 25 * mu j b i ^ 2) / (hI j s p / hs))
  refine le_trans (le_of_eq ?_) (mul_le_mul_of_nonneg_left (div_le_div_of_nonneg_right (Q_le F hj hS hp) (ch_nonneg F hj hS hp))
    (div_nonneg (fLaw0 F n0 (by omega) j hj s hS p hp) (fPos F).2.1.le))
  --> ⊢ … = law n0 j s p / ls * ((∑ v ∈ range 2, ∑ l ∈ range 103, mom l * Q v j l s p) / (hI j s p / hs))
  simp only [sum_div, mul_sum, near, abs_of_nonneg (ch_nonneg F hj hS hp)]
  --> ⊢ ∑ x ∈ range 2, ∑ x_1 ∈ range 103, law n0 j s p / ls * (Q x j x_1 s p / ch j s p) * mom x_1 = ∑ x ∈ range 2, ∑ i ∈ range 103, law n0 j s p / ls * (mom i * Q x j i s p / (hI j s p / hs))
  exact sum_congr rfl fun _ _ => sum_congr rfl fun _ _ => by unfold ch; /-> x✝² : x✝³ ∈ range 2;  x✝ : x✝¹ ∈ range 103  ⊢ law n0 j s p / ls * (Q x✝³ j x✝¹ s p / (hI j s p / hs)) * mom x✝¹ = law n0 j s p / ls * (mom x✝¹ * Q x✝³ j x✝¹ s p / (hI j s p / hs)) -/ ring

lemma loss_sum (F : Facts) : ∃ C : ℝ, ∀ T ≥ 2 * n0, ∑ v ∈ range T, ∑ j ∈ range 7, loss v j ≤ C + T * ∑ j ∈ range 7, kappa j := by
  refine ⟨∑ v ∈ range (2 * n0), ∑ j ∈ range 7, loss v j - (2 * n0 : ℕ) * ∑ j ∈ range 7, kappa j, fun T h => ?_⟩
  --> T : ℕ;  h : T ≥ 2 * n0
  --> ⊢ … ≤ ∑ v ∈ range (2 * n0), ∑ j ∈ range 7, loss v j - ↑(2 * n0) * ∑ j ∈ range 7, kappa j + ↑T * ∑ j ∈ range 7, kappa j
  induction T, h using Nat.le_induction with
  --> ⊢ … ≤ ∑ v ∈ range (2 * n0), ∑ j ∈ range 7, loss v j - ↑(2 * n0) * ∑ j ∈ range 7, kappa j + ↑(2 * n0) * ∑ j ∈ range 7, kappa j
  | base => linarith
  | succ T h ih =>
    --> h : 2 * n0 ≤ T
    --> ih : ∑ v ∈ range T, ∑ j ∈ range 7, loss v j ≤ ∑ v ∈ range (2 * n0), ∑ j ∈ range 7, loss v j - ↑(2 * n0) * ∑ j ∈ range 7, kappa j + ↑T * ∑ j ∈ range 7, kappa j
    --> ⊢ ∑ v ∈ range (T + 1), ∑ j ∈ range 7, loss v j ≤ … + ↑(T + 1) * ∑ j ∈ range 7, kappa j
    have := sum_le_sum fun j (hj : j ∈ range 7) => loss_le F h (mem_range.1 hj)
    --> this : ∑ i ∈ range 7, loss T i ≤ ∑ i ∈ range 7, kappa i
    rw [sum_range_succ _ T, Nat.cast_succ T]; /-> ⊢ ∑ x ∈ range T, ∑ j ∈ range 7, loss x j + ∑ j ∈ range 7, loss T j ≤ … + (↑T + 1) * ∑ j ∈ range 7, kappa j -/ linarith

lemma nS_pos (F : Facts) : ∀ j < 7, 0 < nS j
  | 0, h => by
    --> ⊢ 0 < nS 0
    have a := fOne F 0 (fPos F).2.2.1 0 (by omega)
    --> a : ∑ q ∈ range (nQ 0), hI 0 (hom 0 0 q) 0 = hs
    obtain ⟨q, hq, -⟩ := exists_ne_zero_of_sum_ne_zero (a.trans_ne (fPos F).1.ne')
    --> q : ℕ;  hq : q ∈ range (nQ 0)
    have := fHom F 0 h 0 (fPos F).2.2.1 q (mem_range.1 hq); /-> this : hom 0 0 q < nS 0 -/ omega
  | j + 1, h => by
    --> ⊢ 0 < nS (j + 1)
    have := nx_lt F (j := j) (p := 0) (w := 0) (K := 0) (by omega) (nS_pos F j (by omega)) (by omega) (by omega) (by unfold nK; /-> ⊢ 0 < if j = 2 then 3 else 1 -/ split_ifs <;> omega)
    --> this : nx j 0 (Fo j 0 0) 0 < nS (nj j)
    rw [nj, Nat.mod_eq_of_lt h] at this; /-> this : nx j 0 (Fo j 0 0) 0 < nS (j + 1) -/ omega

/-- The potential is a submartingale, but for the losses. -/
theorem drift_bound (F : Facts) {Ω : Type} [Fintype Ω] (μ : Ω → ℝ) (h0 : ∀ J, 0 ≤ μ J) (h1 : ∑ J, μ J = 1)
    (ω : Ω → ℕ → ℕ → ℕ) (hω : ∀ J v j, ω J v j < 16) (T : ℕ)
    (fresh : ∀ v < T, ∀ j < 7, ∀ G : St → ℕ → ℝ, ∑ J, μ J * G ((run (ω J) v).visit (ω J v) j) (ω J v j) =
      ∑ J, μ J * ∑ w ∈ range 16, pr w * G ((run (ω J) v).visit (ω J v) j) w) :
    start.tot 0 0 ≤ ∑ J, μ J * (run (ω J) T).tot 0 0 + ∑ v ∈ range T, ∑ j ∈ range 7, loss v j := by
  let P : (Ω → St) → ℕ → ℕ → ℕ → ℕ → ℝ → Prop := fun S j i a b L => start.tot 0 0 ≤ ∑ J, μ J * (S J).tot j i + L ∧
    ∀ g g2, good g → good g2 → ∑ J, μ J * (obs i (S J).x (S J).p g * obs 0 (S J).x2 (S J).p2 g2) ≤ mean a i g * mean b 0 g2
  suffices ∀ v ≤ T, P (fun J => run (ω J) v) 0 0 (v / 2) ((v + 1) / 2) (∑ v ∈ range v, ∑ j ∈ range 7, loss v j) from (this T le_rfl).1
  have z : 0 < 7 := by omega
  intro v
  --> v : ℕ
  --> ⊢ v ≤ T → P (fun J => run (ω J) v) 0 0 (v / 2) ((v + 1) / 2) (∑ v ∈ range v, ∑ j ∈ range 7, loss v j)
  induction v with
  | zero =>
    --> ⊢ 0 ≤ T → P (fun J => run (ω J) 0) 0 0 (0 / 2) ((0 + 1) / 2) (∑ v ∈ range 0, ∑ j ∈ range 7, loss v j)
    have key : ∀ g, good g → 0 ≤ obs 0 0 0 g ∧ obs 0 0 0 g ≤ mean 0 0 g := fun g hg => by
      --> g : ℕ → ℕ → ℝ;  hg : good g  ⊢ 0 ≤ obs 0 0 0 g ∧ obs 0 0 0 g ≤ mean 0 0 g
      have hl := (fPos F).2.1
      --> hl : 0 < ls
      refine ⟨sum_nonneg fun _ _ => hg.1 _ _, le_trans (le_of_eq ?_) (sum_le_sum fun s hS => le_trans
        (mul_le_mul_of_nonneg_right (div_le_div_of_nonneg_right (fStart F s (mem_range.1 hS)) hl.le) (hg.1 s 0)) ?_)⟩
      --> ⊢ obs 0 0 0 g = ∑ i ∈ range (nS 0), (∑ q ∈ range (nQ 0), if hom 0 0 q = i then ls else 0) / ls * g i 0
      · simp only [sum_div, sum_mul]; rw [sum_comm]; refine sum_congr rfl fun q hq => ?_
        --> q : ℕ;  hq : q ∈ range (nQ 0)
        --> ⊢ g (hom 0 0 q) 0 = ∑ x ∈ range (nS 0), (if hom 0 0 q = x then ls else 0) / ls * g x 0
        simp [ite_div, hl.ne', fHom F 0 z 0 (fPos F).2.2.1 q (mem_range.1 hq)]
      --> s : ℕ;  hS : s ∈ range (nS 0)
      --> ⊢ law 0 0 s 0 / ls * g s 0 ≤ ∑ p ∈ range 16, law (min 0 n0) 0 s p / ls * g s p
      · rw [Nat.zero_min]
        --> ⊢ law 0 0 s 0 / ls * g s 0 ≤ ∑ p ∈ range 16, law 0 0 s p / ls * g s p
        exact single_le_sum (f := fun p => law 0 0 s p / ls * g s p) (fun p hp => mul_nonneg (div_nonneg
          (fLaw0 F 0 (by omega) 0 z s (mem_range.1 hS) p (mem_range.1 hp)) hl.le) (hg.1 _ _)) (by simp : 0 ∈ range 16)
    refine fun _ => ⟨by simp [run, ← sum_mul, h1], fun g g2 a b => ?_⟩
    --> x✝ : 0 ≤ T;  g g2 : ℕ → ℕ → ℝ;  a : good g;  b : good g2
    --> ⊢ ∑ J, μ J * (obs 0 ((fun J => run (ω J) 0) J).x ((fun J => run (ω J) 0) J).p g * obs 0 ((fun J => run (ω J) 0) J).x2 ((fun J => run (ω J) 0) J).p2 g2) ≤ mean (0 / 2) 0 g * mean ((0 + 1) / 2) 0 g2
    simp only [run, start, ← sum_mul, h1, one_mul]
    --> ⊢ obs 0 0 0 g * obs 0 0 0 g2 ≤ mean (0 / 2) 0 g * mean ((0 + 1) / 2) 0 g2
    exact mul_le_mul (key g a).2 (key g2 b).2 (key g2 b).1 ((key g a).1.trans (key g a).2)
  | succ v ih =>
    --> ih : v ≤ T → P (fun J => run (ω J) v) 0 0 (v / 2) ((v + 1) / 2) (∑ v ∈ range v, ∑ j ∈ range 7, loss v j)
    --> ⊢ v + 1 ≤ T → P (fun J => run (ω J) (v + 1)) 0 0 ((v + 1) / 2) ((v + 1 + 1) / 2) (∑ v ∈ range (v + 1), ∑ j ∈ range 7, loss v j)
    intro hv
    --> hv : v + 1 ≤ T
    have : ∀ j ≤ 7, P (fun J => (run (ω J) v).visit (ω J v) j) j (j % 7) (v / 2 + j / 7) ((v + 1) / 2)
        (∑ v ∈ range v, ∑ j ∈ range 7, loss v j + ∑ j ∈ range j, loss v j) := by
      intro j
      --> j : ℕ
      --> ⊢ j ≤ 7 → P (fun J => (run (ω J) v).visit (ω J v) j) j (j % 7) (v / 2 + j / 7) ((v + 1) / 2) (∑ v ∈ range v, ∑ j ∈ range 7, loss v j + ∑ j ∈ range j, loss v j)
      induction j with
      --> ⊢ 0 ≤ 7 → P (fun J => (run (ω J) v).visit (ω J v) 0) 0 (0 % 7) (v / 2 + 0 / 7) ((v + 1) / 2) (… + ∑ j ∈ range 0, loss v j)
      | zero => intro _; rw [sum_range_zero, add_zero]; /-> a✝ : 0 ≤ 7  ⊢ P … 0 (0 % 7) (v / 2 + 0 / 7) ((v + 1) / 2) (∑ v ∈ range v, ∑ j ∈ range 7, loss v j) -/ exact ih (by omega)
      | succ j ih =>
        --> ih : j ≤ 7 → P (fun J => (run (ω J) v).visit (ω J v) j) j (j % 7) (v / 2 + j / 7) ((v + 1) / 2) (∑ v ∈ range v, ∑ j ∈ range 7, loss v j + ∑ j ∈ range j, loss v j)
        --> ⊢ j + 1 ≤ 7 → P (fun J => (run (ω J) v).visit (ω J v) (j + 1)) (j + 1) ((j + 1) % 7) (v / 2 + (j + 1) / 7) ((v + 1) / 2) (… + ∑ j ∈ range (j + 1), loss v j)
        intro (hj : j < 7)
        --> hj : j < 7
        have ih := ih hj.le
        --> ih : P (fun J => (run (ω J) v).visit (ω J v) j) j (j % 7) (v / 2 + j / 7) ((v + 1) / 2) (∑ v ∈ range v, ∑ j ∈ range 7, loss v j + ∑ j ∈ range j, loss v j)
        rw [Nat.mod_eq_of_lt hj, Nat.div_eq_of_lt hj] at ih
        --> ih : P … j j (v / 2 + 0) ((v + 1) / 2) …
        have ok := fun J => visit_ok' F (run_ok F (hω J) v) (hω J v) hj
        --> ok : ∀ (J : Ω), ((run (ω J) v).visit (ω J v) j).ok j j
        constructor
        --> ⊢ start.tot 0 0 ≤ ∑ J, μ J * (… J).tot (j + 1) ((j + 1) % 7) + …
        · have a := sum_le_sum (s := univ) fun J _ => mul_le_mul_of_nonneg_left (tot_step F hj (ok J)) (h0 J)
          --> a : ∑ i, μ i * ((run (ω i) v).visit (ω i v) j).tot j j ≤ ∑ i, μ i * (∑ w ∈ range 16, pr w * (((run (ω i) v).visit (ω i v) j).step j w).tot (j + 1) (nj j) + ∑ v_1 ∈ range 2, ∑ l ∈ range 103, obs j ((run (ω i) v).visit (ω i v) j).x ((run (ω i) v).visit (ω i v) j).p (near v_1 j l) * obs 0 ((run (ω i) v).visit (ω i v) j).x2 ((run (ω i) v).visit (ω i v) j).p2 (far l))
          simp only [mul_add, sum_add_distrib] at a
          --> a : … ≤ ∑ x, μ x * ∑ w ∈ range 16, pr w * (((run (ω x) v).visit (ω x v) j).step j w).tot (j + 1) (nj j) + ∑ x, μ x * ∑ v_1 ∈ range 2, ∑ l ∈ range 103, obs j ((run (ω x) v).visit (ω x v) j).x ((run (ω x) v).visit (ω x v) j).p (near v_1 j l) * obs 0 ((run (ω x) v).visit (ω x v) j).x2 ((run (ω x) v).visit (ω x v) j).p2 (far l)
          rw [← fresh v hv j hj fun S w => (S.step j w).tot (j + 1) (nj j)] at a
          --> a : … ≤ ∑ J, μ J * (((run (ω J) v).visit (ω J v) j).step j (ω J v j)).tot (j + 1) (nj j) + …
          refine (ih.1.trans (add_le_add a le_rfl)).trans ?_
          rw [sum_range_succ _ j, ← add_assoc _ _ (loss v j), add_assoc, add_comm _ (loss v j)]
          refine add_le_add le_rfl (add_le_add ?_ le_rfl)
          --> ⊢ ∑ x, μ x * ∑ v_1 ∈ range 2, ∑ l ∈ range 103, obs j ((run (ω x) v).visit (ω x v) j).x ((run (ω x) v).visit (ω x v) j).p (near v_1 j l) * obs 0 ((run (ω x) v).visit (ω x v) j).x2 ((run (ω x) v).visit (ω x v) j).p2 (far l) ≤ loss v j
          simp only [mul_sum]; rw [sum_comm]; refine sum_le_sum fun u hu => ?_
          --> u : ℕ;  hu : u ∈ range 2
          --> ⊢ ∑ x, ∑ i ∈ range 103, μ x * (obs j ((run (ω x) v).visit (ω x v) j).x ((run (ω x) v).visit (ω x v) j).p (near u j i) * obs 0 ((run (ω x) v).visit (ω x v) j).x2 ((run (ω x) v).visit (ω x v) j).p2 (far i)) ≤ ∑ l ∈ range 103, mean (v / 2) j (near u j l) * mean ((v + 1) / 2) 0 (far l)
          rw [sum_comm]; refine sum_le_sum fun l hl => ih.2 _ _ ⟨fun s p => ?_, fun p hp => ?_⟩ ⟨fun s p => ?_, fun p hp => ?_⟩
          --> l : ℕ;  hl : l ∈ range 103;  s p : ℕ  ⊢ 0 ≤ near u j l s p
          · exact div_nonneg (Q_nonneg F (mem_range.1 hu) hj (mem_range.1 hl) s p) (abs_nonneg _)
          --> l : ℕ;  hl : l ∈ range 103;  p : ℕ;  hp : p < 16  ⊢ near u j l 0 p = 0
          · simp [near, ch_zero F hj (nS_pos F j hj) hp]
          --> l : ℕ;  hl : l ∈ range 103;  s p : ℕ  ⊢ 0 ≤ far l s p
          · exact div_nonneg (sq_nonneg _) (abs_nonneg _)
          --> l : ℕ;  hl : l ∈ range 103;  p : ℕ;  hp : p < 16  ⊢ far l 0 p = 0
          · simp [far, ch_zero F z (nS_pos F 0 z) hp]
        --> ⊢ ∀ (g g2 : ℕ → ℕ → ℝ), good g → good g2 → ∑ J, μ J * (obs ((j + 1) % 7) (… J).x ((fun J => (run (ω J) v).visit (ω J v) (j + 1)) J).p g * obs 0 ((fun J => (run (ω J) v).visit (ω J v) (j + 1)) J).x2 ((fun J => (run (ω J) v).visit (ω J v) (j + 1)) J).p2 g2) ≤ mean (v / 2 + (j + 1) / 7) ((j + 1) % 7) g * mean ((v + 1) / 2) 0 g2
        · intro g g2 a b
          --> g g2 : ℕ → ℕ → ℝ;  a : good g;  b : good g2
          have c : good fun s p => avg j s p fun _ _ => g := by
            refine ⟨fun s p => sum_nonneg fun w _ => sum_nonneg fun _ _ => mul_nonneg (pr_nonneg w) (a.1 _ _),
              fun p hp => sum_eq_zero fun w hw => sum_eq_zero fun K hK => ?_⟩
            --> p : ℕ;  hp : p < 16;  w : ℕ;  hw : w ∈ range 16;  K : ℕ;  hK : K ∈ range (nK j)
            --> ⊢ pr w * (fun x x_1 => g) w K (nx j 0 (Fo j p w) K) (pn j p w) = 0
            have := fP F j hj p hp w (mem_range.1 hw)
            --> this : Fo j p w < nF j ∧ pn j p w < 16 ∧ Fo j (mp p) (mp w) = mF j (Fo j p w) ∧ pn j (mp p) (mp w) = mp (pn j p w) ∧ ∀ K < nK j, lam j (mp p) (mp w) (mK j (Fo j p w) K) + lam j p w K = 2 ∧ (j = 2 ∨ lam j p w K = 1) ∧ sym j p w K < nT j ∧ flp j p w K < 4
            simp only [(fS F j hj 0 (nS_pos F j hj) _ this.1 K (mem_range.1 hK)).2.1, a.2 _ this.2.1, mul_zero]
          --> c : good fun s p => avg j s p fun x x_1 => g
          refine le_trans (le_of_eq ?_) ((ih.2 _ g2 c b).trans (mul_le_mul_of_nonneg_right (mean_step F hj _ a) ?_))
          --> ⊢ … = ∑ J, μ J * ((obs j ((fun J => (run (ω J) v).visit (ω J v) j) J).x ((fun J => (run (ω J) v).visit (ω J v) j) J).p fun s p => avg j s p fun x x_1 => g) * obs 0 ((fun J => (run (ω J) v).visit (ω J v) j) J).x2 ((fun J => (run (ω J) v).visit (ω J v) j) J).p2 g2)
          · refine (fresh v hv j hj fun S w => obs (nj j) (S.step j w).x (S.step j w).p g * obs 0 S.x2 S.p2 g2).trans
              (sum_congr rfl fun J _ => congrArg _ ?_)
            --> J : Ω;  x✝ : J ∈ univ
            --> ⊢ ∑ w ∈ range 16, pr w * (obs (nj j) (((run (ω J) v).visit (ω J v) j).step j w).x (((run (ω J) v).visit (ω J v) j).step j w).p g * obs 0 ((run (ω J) v).visit (ω J v) j).x2 ((run (ω J) v).visit (ω J v) j).p2 g2) = … * …
            simp only [← mul_assoc, ← sum_mul]
            --> ⊢ (∑ i ∈ range 16, pr i * obs (nj j) (… j i).x (… j i).p g) * … = (obs j ((run (ω J) v).visit (ω J v) j).x ((run (ω J) v).visit (ω J v) j).p fun s p => avg j s p fun x x_1 => g) * obs 0 ((run (ω J) v).visit (ω J v) j).x2 ((run (ω J) v).visit (ω J v) j).p2 g2
            exact congrArg (· * _) (queues F hj (ok J).1 (ok J).2.1 (fun _ _ _ => g) fun _ _ _ _ => a.2).symm
          --> ⊢ 0 ≤ mean ((v + 1) / 2) 0 g2
          · exact sum_nonneg fun s hS => sum_nonneg fun p hp => mul_nonneg (div_nonneg
              (fLaw0 F _ (by omega) 0 z s (mem_range.1 hS) p (mem_range.1 hp)) (fPos F).2.1.le) (b.1 _ _)
    obtain ⟨a, b⟩ := this 7 le_rfl
    --> a : start.tot 0 0 ≤ ∑ J, μ J * ((fun J => (run (ω J) v).visit (ω J v) 7) J).tot 7 (7 % 7) + (∑ v ∈ range v, ∑ j ∈ range 7, loss v j + ∑ j ∈ range 7, loss v j)
    --> b : ∀ (g g2 : ℕ → ℕ → ℝ), good g → good g2 → ∑ J, μ J * (obs (7 % 7) ((fun J => (run (ω J) v).visit (ω J v) 7) J).x ((fun J => (run (ω J) v).visit (ω J v) 7) J).p g * obs 0 ((fun J => (run (ω J) v).visit (ω J v) 7) J).x2 ((fun J => (run (ω J) v).visit (ω J v) 7) J).p2 g2) ≤ mean (v / 2 + 7 / 7) (7 % 7) g * mean ((v + 1) / 2) 0 g2
    constructor
    --> ⊢ start.tot 0 0 ≤ ∑ J, μ J * ((fun J => run (ω J) (v + 1)) J).tot 0 0 + ∑ v ∈ range (v + 1), ∑ j ∈ range 7, loss v j
    · simp only [run, fun J => tot_turn F (visit_ok F (run_ok F (hω J) v) (hω J v) 7 le_rfl)]
      --> ⊢ start.tot 0 0 ≤ ∑ x, μ x * ((run (ω x) v).visit (ω x v) 7).tot 7 0 + …
      rw [sum_range_succ _ v]; /-> ⊢ start.tot 0 0 ≤ … + (∑ x ∈ range v, ∑ j ∈ range 7, loss x j + ∑ j ∈ range 7, loss v j) -/ exact a
    --> ⊢ ∀ (g g2 : ℕ → ℕ → ℝ), good g → good g2 → ∑ J, μ J * (obs 0 ((fun J => run (ω J) (v + 1)) J).x ((fun J => run (ω J) (v + 1)) J).p g * obs 0 ((fun J => run (ω J) (v + 1)) J).x2 ((fun J => run (ω J) (v + 1)) J).p2 g2) ≤ mean ((v + 1) / 2) 0 g * mean ((v + 1 + 1) / 2) 0 g2
    · intro g g2 c d
      --> g g2 : ℕ → ℕ → ℝ;  c : good g;  d : good g2
      rw [show (v + 1 + 1) / 2 = v / 2 + 7 / 7 by omega, mul_comm]
      --> ⊢ … ≤ mean (v / 2 + 7 / 7) 0 g2 * mean ((v + 1) / 2) 0 g
      exact le_trans (le_of_eq (sum_congr rfl fun J _ => congrArg _ (mul_comm _ _))) (b g2 g d c)

/-! ## The automaton's cost is below the energy of any spins -/

/-- One seam, with the sum of its multiplier terms for each queue. -/
structure Src where
  (x p : ℕ)
  Λ : ℕ → ℝ
def Src.step (A : Src) (j w d : ℕ) : Src := ⟨xn j A.x (Fo j A.p w), pn j A.p w,
  fun q => A.Λ (bk j A.x (Fo j A.p w) q) + sg d * (lam j A.p w (kk j A.x (Fo j A.p w) q) - 1)⟩
def Src.visit (A : Src) (ω d : ℕ → ℕ) : ℕ → Src
  | 0 => A
  | j + 1 => (A.visit ω d j).step j (ω j) (d j)
def seam (ω d : ℕ → ℕ → ℕ) : ℕ → Src
  | 0 => ⟨0, 0, fun _ => 0⟩
  | n + 1 => (seam ω d n).visit (ω n) (d n) 7
def Src.sum (A : Src) : ℝ := ∑ q ∈ range (nQ 0), ch 0 (hom 0 A.x q) A.p * A.Λ q

/-- The strip on the other side of a seam gets the opposite terms. -/
theorem seam_mirror (F : Facts) {ω : ℕ → ℕ → ℕ} (hω : ∀ v j, ω v j < 16) (d n) :
    (seam (fun v j => mp (ω v j)) d n).sum = -(seam ω d n).sum := by
  let M : ℕ → Src → Src → Prop := fun i A B =>
    A.x < nX i ∧ A.p < 16 ∧ B.x = mx i A.x ∧ B.p = mp A.p ∧ ∀ q < nQ i, B.Λ (mq i A.x q) = -A.Λ q
  have step : ∀ j < 7, ∀ w < 16, ∀ d A B, M j A B → M (nj j) (A.step j w d) (B.step j (mp w) d) := by
    rintro j hj w hw d A B ⟨h1, h2, h3, h4, h5⟩
    --> j : ℕ;  hj : j < 7;  w : ℕ;  hw : w < 16;  d : ℕ;  A B : Src;  h1 : A.x < nX j;  h2 : A.p < 16
    --> h3 : B.x = mx j A.x;  h4 : B.p = mp A.p;  h5 : ∀ q < nQ j, B.Λ (mq j A.x q) = -A.Λ q
    obtain ⟨a1, a2, a3, a4, a5⟩ := fP F j hj _ h2 w hw
    --> a1 : Fo j A.p w < nF j;  a2 : pn j A.p w < 16;  a3 : Fo j (mp A.p) (mp w) = mF j (Fo j A.p w)
    --> a4 : pn j (mp A.p) (mp w) = mp (pn j A.p w)
    --> a5 : ∀ K < nK j, lam j (mp A.p) (mp w) (mK j (Fo j A.p w) K) + lam j A.p w K = 2 ∧ (j = 2 ∨ lam j A.p w K = 1) ∧ sym j A.p w K < nT j ∧ flp j A.p w K < 4
    obtain ⟨b1, b2, b3, -⟩ := fX F j hj _ h1 _ a1
    --> b1 : xn j A.x (Fo j A.p w) < nX (nj j)
    --> b2 : xn j (mx j A.x) (mF j (Fo j A.p w)) = mx (nj j) (xn j A.x (Fo j A.p w))
    refine ⟨b1, a2, ?_, ?_, fun q hq => ?_⟩ <;> simp only [Src.step, h3, h4, a3, a4, b2]
    --> q : ℕ;  hq : q < nQ (nj j)
    --> ⊢ B.Λ (bk j (mx j A.x) (mF j (Fo j A.p w)) (mq (nj j) (xn j A.x (Fo j A.p w)) q)) + sg d * (↑(lam j (mp A.p) (mp w) (kk j (mx j A.x) (mF j (Fo j A.p w)) (mq (nj j) (xn j A.x (Fo j A.p w)) q))) - 1) = -(A.Λ (bk j A.x (Fo j A.p w) q) + sg d * (↑(lam j A.p w (kk j A.x (Fo j A.p w) q)) - 1))
    obtain ⟨c1, c2, -, -, c3, c4⟩ := b3 q hq
    --> c1 : bk j A.x (Fo j A.p w) q < nQ j;  c2 : kk j A.x (Fo j A.p w) q < nK j
    --> c3 : bk j (mx j A.x) (mF j (Fo j A.p w)) (mq (nj j) (xn j A.x (Fo j A.p w)) q) = mq j A.x (bk j A.x (Fo j A.p w) q)
    --> c4 : kk j (mx j A.x) (mF j (Fo j A.p w)) (mq (nj j) (xn j A.x (Fo j A.p w)) q) = mK j (Fo j A.p w) (kk j A.x (Fo j A.p w) q)
    have := congrArg (Nat.cast (R := ℝ)) (a5 _ c2).1
    --> this : ↑(lam j (mp A.p) (mp w) (mK j (Fo j A.p w) (kk j A.x (Fo j A.p w) q)) + lam j A.p w (kk j A.x (Fo j A.p w) q)) = ↑2
    rw [c3, c4, h5 _ c1]; push_cast at this; /-> this : ↑(lam j (mp A.p) (mp w) …) + ↑(lam j A.p w (kk j A.x (Fo j A.p w) q)) = 2  ⊢ -A.Λ (bk j A.x (Fo j A.p w) q) + sg d * (↑(lam j (mp A.p) (mp w) (mK j (Fo j A.p w) (kk j A.x (Fo j A.p w) q))) - 1) = … -/ linear_combination sg d * this
  have all : M 0 (seam ω d n) (seam (fun v j => mp (ω v j)) d n) := by
    induction n with
    --> ⊢ M 0 (seam ω d 0) (seam (fun v j => mp (ω v j)) d 0)
    | zero => simp [M, seam, (fPos F).2.2, mp]
    | succ n ih =>
      --> ih : M 0 (seam ω d n) (seam (fun v j => mp (ω v j)) d n)
      --> ⊢ M 0 (seam ω d (n + 1)) (seam (fun v j => mp (ω v j)) d (n + 1))
      have : ∀ j ≤ 7, M (j % 7) ((seam ω d n).visit (ω n) (d n) j) ((seam (fun v j => mp (ω v j)) d n).visit (fun j => mp (ω n j)) (d n) j) := by
        intro j
        --> j : ℕ
        --> ⊢ j ≤ 7 → M (j % 7) ((seam ω d n).visit (ω n) (d n) j) ((seam (fun v j => mp (ω v j)) d n).visit (fun j => mp (ω n j)) (d n) j)
        induction j with
        --> ⊢ 0 ≤ 7 → M (0 % 7) ((seam ω d n).visit (ω n) (d n) 0) (… (fun j => mp (ω n j)) (d n) 0)
        | zero => exact fun _ => ih
        --> ih : j ≤ 7 → M (j % 7) ((seam ω d n).visit (ω n) (d n) j) ((seam (fun v j => mp (ω v j)) d n).visit (fun j => mp (ω n j)) (d n) j)
        --> ⊢ j + 1 ≤ 7 → M ((j + 1) % 7) ((seam ω d n).visit (ω n) (d n) (j + 1)) (… (fun j => mp (ω n j)) (d n) (j + 1))
        | succ j ih => exact fun hj => step j hj _ (hω n j) _ _ _ (by have := ih (by omega); /-> hj : j + 1 ≤ 7;  this : M (j % 7) ((seam ω d n).visit (ω n) (d n) j) ((seam (fun v j => mp (ω v j)) d n).visit (fun j => mp (ω n j)) (d n) j)  ⊢ M j ((seam ω d n).visit (ω n) (d n) j) (… (fun j => mp (ω n j)) (d n) j) -/ rwa [Nat.mod_eq_of_lt hj] at this)
      exact this 7 le_rfl
  obtain ⟨h1, h2, h3, h4, h5⟩ := all
  --> h1 : (seam ω d n).x < nX 0;  h2 : (seam ω d n).p < 16
  --> h3 : (seam (fun v j => mp (ω v j)) d n).x = mx 0 (seam ω d n).x
  --> h4 : (seam (fun v j => mp (ω v j)) d n).p = mp (seam ω d n).p
  --> h5 : ∀ q < nQ 0, (seam (fun v j => mp (ω v j)) d n).Λ (mq 0 (seam ω d n).x q) = -(seam ω d n).Λ q
  have a := fun q hq => fMq F _ h1 q (mem_range.1 hq)
  --> a : ∀ q ∈ range (nQ 0), mq 0 (seam ω d n).x q < nQ 0 ∧ mq 0 (seam ω d n).x (mq 0 (seam ω d n).x q) = q ∧ hom 0 (mx 0 (seam ω d n).x) (mq 0 (seam ω d n).x q) = ms (hom 0 (seam ω d n).x q)
  rw [Src.sum, Src.sum, ← sum_neg_distrib, h3, h4]; symm
  --> ⊢ ∑ x ∈ range (nQ 0), -(ch 0 (hom 0 (seam ω d n).x x) (seam ω d n).p * (seam ω d n).Λ x) = ∑ q ∈ range (nQ 0), ch 0 (hom 0 (mx 0 (seam ω d n).x) q) (mp (seam ω d n).p) * (seam (fun v j => mp (ω v j)) d n).Λ q
  refine sum_nbij' _ _ (fun q hq => mem_range.2 (a q hq).1) (fun q hq => mem_range.2 (a q hq).1)
    (fun q hq => (a q hq).2.1) (fun q hq => (a q hq).2.1) fun q hq => ?_
  --> q : ℕ;  hq : q ∈ range (nQ 0)
  --> ⊢ -(ch 0 (hom 0 (seam ω d n).x q) (seam ω d n).p * (seam ω d n).Λ q) = ch 0 (hom 0 (mx 0 (seam ω d n).x) (mq 0 (seam ω d n).x q)) (mp (seam ω d n).p) * … (mq 0 (seam ω d n).x q)
  rw [(a q hq).2.2, h5 q (mem_range.1 hq), ch, ch, fMh F _ (fHom F 0 (by omega) _ h1 q (mem_range.1 hq)) _ h2]; /-> ⊢ -(hI 0 (hom 0 (seam ω d n).x q) (seam ω d n).p / hs * (seam ω d n).Λ q) = hI 0 (hom 0 (seam ω d n).x q) (seam ω d n).p / hs * -(seam ω d n).Λ q -/ ring

/-- Twice the number of broken bonds in step `j`, with spins `b` before it and `b'` after. -/
def paid (j w : ℕ) (b b' : ℕ → ℕ) : ℕ :=
  2 * ((b (po j) + b' (pw j) + w / 2) % 2) + if j + 1 < 7 then 2 * ((b (si j) + b' (si j) + w) % 2) else 0

def Below (j i : ℕ) (S : St) (A B : Src) (b : ℕ → ℕ) (E : ℝ) : Prop :=
  A.x = S.x ∧ A.p = S.p ∧ B.x = S.x2 ∧ B.p = S.p2 ∧ ∃ σ < 2 ^ (7 + 1), (∀ i < 7 + 1, bit σ i = b i) ∧
    ∀ q < nQ i, ∀ r < nQ 0, cut j (S.C q r).c (walls σ (S.C q r).gn (S.C q r).gf) + (S.C q r).acc ≤ E + A.Λ q + B.Λ r

lemma below_step (F : Facts) {j w S A B b E} (hj : j < 7) (hw : w < 16) (ok : S.ok j j) (h : Below j j S A B b E) {b' : ℕ → ℕ}
    (hb : ∀ i, b' i < 2) (stay : ∀ i < 7 + 1, ¬(i = si j ∧ j + 1 < 7) → ¬(i = 0 ∧ j = 2) → b' i = b i) :
    Below (j + 1) (nj j) (S.step j w) (A.step j w (b 0 + b' 0)) B b' (E + (paid j w b b' + (1 - rate j))) := by
  obtain ⟨e1, e2, e3, e4, σ, hσ, bits, h⟩ := h
  --> e1 : A.x = S.x;  e2 : A.p = S.p;  e3 : B.x = S.x2;  e4 : B.p = S.p2;  σ : ℕ;  hσ : σ < 2 ^ (7 + 1)
  --> bits : ∀ i < 7 + 1, bit σ i = b i
  --> h : ∀ q < nQ j, ∀ r < nQ 0, ↑(cut j (S.C q r).c (walls σ (S.C q r).gn (S.C q r).gf)) + (S.C q r).acc ≤ E + A.Λ q + B.Λ r
  obtain ⟨h1, h2, -, -, h5⟩ := ok
  --> h1 : S.x < nX j;  h2 : S.p < 16;  h5 : ∀ q < nQ j, ∀ r < nQ 0, (S.C q r).ok j
  have hn : b' (si j) + 2 * b' 0 < 4 := by have := hb 0; have := hb (si j); /-> this✝ : b' 0 < 2;  this : b' (si j) < 2 -/ omega
  obtain ⟨u1, u2⟩ := fUpd F j hj σ hσ _ hn
  --> u1 : upd j σ (b' (si j) + 2 * b' 0) < 2 * 128
  --> u2 : ∀ i < 7 + 1, bit (upd j σ (b' (si j) + 2 * b' 0)) i = if i = si j ∧ j + 1 < 7 then (b' (si j) + 2 * b' 0) % 2 else if i = 0 ∧ j = 2 then (b' (si j) + 2 * b' 0) / 2 else bit σ i
  have bits' : ∀ i < 7 + 1, bit (upd j σ (b' (si j) + 2 * b' 0)) i = b' i := fun i hi => by
    --> i : ℕ;  hi : i < 7 + 1  ⊢ bit (upd j σ (b' (si j) + 2 * b' 0)) i = b' i
    have := hb (si j)
    --> this : b' (si j) < 2
    rw [u2 i hi]; split_ifs with a c
    --> a : i = si j ∧ j + 1 < 7  ⊢ (b' (si j) + 2 * b' 0) % 2 = b' i
    · rw [a.1]; /-> ⊢ (b' (si j) + 2 * b' 0) % 2 = b' (si j) -/ omega
    --> a : ¬(i = si j ∧ j + 1 < 7);  c : i = 0 ∧ j = 2  ⊢ (b' (si j) + 2 * b' 0) / 2 = b' i
    · rw [c.1]; /-> ⊢ (b' (si j) + 2 * b' 0) / 2 = b' 0 -/ omega
    --> a : ¬(i = si j ∧ j + 1 < 7);  c : ¬(i = 0 ∧ j = 2)  ⊢ bit σ i = b' i
    · rw [stay i hi a c, bits i hi]
  refine ⟨by simp only [Src.step, St.step, e1, e2], by simp only [Src.step, St.step, e2], e3, e4, _, u1, bits', fun q hq r hr => ?_⟩
  --> q : ℕ;  hq : q < nQ (nj j);  r : ℕ;  hr : r < nQ 0
  --> ⊢ ↑(cut (j + 1) ((S.step j w).C q r).c (walls (upd j σ (b' (si j) + 2 * b' 0)) ((S.step j w).C q r).gn ((S.step j w).C q r).gf)) + ((S.step j w).C q r).acc ≤ E + (↑(paid j w b b') + (1 - rate j)) + (A.step j w (b 0 + b' 0)).Λ q + B.Λ r
  have a := fP F j hj _ h2 w hw
  --> a : Fo j S.p w < nF j ∧ pn j S.p w < 16 ∧ Fo j (mp S.p) (mp w) = mF j (Fo j S.p w) ∧ pn j (mp S.p) (mp w) = mp (pn j S.p w) ∧ ∀ K < nK j, lam j (mp S.p) (mp w) (mK j (Fo j S.p w) K) + lam j S.p w K = 2 ∧ (j = 2 ∨ lam j S.p w K = 1) ∧ sym j S.p w K < nT j ∧ flp j S.p w K < 4
  obtain ⟨c1, c2, -⟩ := (fX F j hj _ h1 _ a.1).2.2.1 q hq
  --> c1 : bk j S.x (Fo j S.p w) q < nQ j;  c2 : kk j S.x (Fo j S.p w) q < nK j
  have ih := h _ c1 r hr
  --> ih : ↑(cut j (S.C (bk j S.x (Fo j S.p w) q) r).c (walls σ (S.C (bk j S.x (Fo j S.p w) q) r).gn (S.C (bk j S.x (Fo j S.p w) q) r).gf)) + (S.C (bk j S.x (Fo j S.p w) q) r).acc ≤ E + A.Λ (bk j S.x (Fo j S.p w) q) + B.Λ r
  obtain ⟨d1, d2, d3⟩ := h5 _ c1 r hr
  --> d1 : (S.C (bk j S.x (Fo j S.p w) q) r).c < nC j;  d2 : (S.C (bk j S.x (Fo j S.p w) q) r).gn < 4
  --> d3 : (S.C (bk j S.x (Fo j S.p w) q) r).gf < 4
  simp only [Src.step, St.step, e1, e2, Cl.step]
  generalize S.C (bk j S.x (Fo j S.p w) q) r = C at *
  --> C : Cl;  ih : ↑(cut j C.c (walls σ C.gn C.gf)) + C.acc ≤ E + A.Λ (bk j S.x (Fo j S.p w) q) + B.Λ r
  --> d1 : C.c < nC j;  d2 : C.gn < 4;  d3 : C.gf < 4  ⊢ (long)
  generalize kk j S.x (Fo j S.p w) q = K at *
  --> K : ℕ;  c2 : K < nK j
  --> ⊢ ↑(cut (j + 1) (dest j C.c (symbol j S.p w K C.gn)) (walls (upd j σ (b' (si j) + 2 * b' 0)) (xo (xo C.gn (flp j S.p w K)) (shift j C.c (symbol j S.p w K C.gn) % 4)) (xo C.gf (shift j C.c (symbol j S.p w K C.gn) / 4)))) + (C.acc + ↑(gain j C.c (symbol j S.p w K C.gn)) - rate j) ≤ … + (A.Λ (bk j S.x (Fo j S.p w) q) + sg (b 0 + b' 0) * (↑(lam j S.p w K) - 1)) + B.Λ r
  obtain ⟨g1, g2, g3, g4⟩ := fGauge F j hj _ h2 w hw K c2 σ hσ _ hn _ d2 _ d3
  --> g1 : broken j S.p w K σ (b' (si j) + 2 * b' 0) < 4;  g2 : walls σ C.gn C.gf < 128
  --> g3 : cost j (xo (sym j S.p w K) (gs j C.gn)) (walls σ C.gn C.gf) (broken j S.p w K σ (b' (si j) + 2 * b' 0)) ≤ (2 * ((bit σ (po j) + bit (upd j σ (b' (si j) + 2 * b' 0)) (pw j) + w / 2) % 2) + if j + 1 < 7 then 2 * ((bit σ (si j) + bit (upd j σ (b' (si j) + 2 * b' 0)) (si j) + w) % 2) else 0) + if (bit σ 0 + bit (upd j σ (b' (si j) + 2 * b' 0)) 0) % 2 = 0 then lam j S.p w K else 2 - lam j S.p w K
  --> g4 : ∀ sh < 16, walls (upd j σ (b' (si j) + 2 * b' 0)) (xo (xo C.gn (flp j S.p w K)) (sh % 4)) (xo C.gf (sh / 4)) = moved j (xo (sym j S.p w K) (gs j C.gn)) (walls σ C.gn C.gf) (broken j S.p w K σ (b' (si j) + 2 * b' 0)) sh
  have dom := ((fDom F j hj _ d1 _ (symbol_lt F hj h2 hw c2 d2)).2 _ g2 _ g1).trans (Nat.add_le_add_left g3 _)
  have l2 : lam j S.p w K ≤ 2 := by have := (a.2.2.2.2 K c2).1; /-> this : lam j (mp S.p) (mp w) (mK j (Fo j S.p w) K) + lam j S.p w K = 2 -/ omega
  obtain ⟨i1, i2, i3⟩ : po j < 7 + 1 ∧ pw j < 7 + 1 ∧ si j < 7 + 1 := by
    clear * - hj; unfold po pw si; /-> ⊢ (if j < 2 then 1 - j else j - 1) < 7 + 1 ∧ (if j < 2 then 2 - j else j - 2) < 7 + 1 ∧ (if j = 0 then 2 else max 1 (j - 1)) < 7 + 1 -/ split_ifs <;> omega
  rw [bits _ i1, bits' _ i2, bits _ i3, bits' _ i3, bits 0 (by omega), bits' 0 (by omega), ← paid] at dom
  --> dom : cut (j + 1) (dest j C.c (symbol j S.p w K C.gn)) (moved j (symbol j S.p w K C.gn) (walls σ C.gn C.gf) (broken j S.p w K σ (b' (si j) + 2 * b' 0)) (shift j C.c (symbol j S.p w K C.gn))) + gain j C.c (symbol j S.p w K C.gn) ≤ cut j C.c (walls σ C.gn C.gf) + (paid j w b b' + if (b 0 + b' 0) % 2 = 0 then lam j S.p w K else 2 - lam j S.p w K)
  have e : ((if (b 0 + b' 0) % 2 = 0 then lam j S.p w K else 2 - lam j S.p w K : ℕ) : ℝ) = 1 + sg (b 0 + b' 0) * (lam j S.p w K - 1) := by
    rw [sg_eq]; split_ifs
    --> h✝ : (b 0 + b' 0) % 2 = 0  ⊢ ↑(lam j S.p w K) = 1 + 1 * (↑(lam j S.p w K) - 1)
    · ring
    --> h✝ : ¬(b 0 + b' 0) % 2 = 0  ⊢ ↑(2 - lam j S.p w K) = 1 + -1 * (↑(lam j S.p w K) - 1)
    · rw [Nat.cast_sub l2]; push_cast; /-> ⊢ 2 - ↑(lam j S.p w K) = 1 + -1 * (↑(lam j S.p w K) - 1) -/ ring
  have dom := (Nat.cast_le (α := ℝ)).2 dom
  --> dom : ↑(… + gain j C.c (symbol j S.p w K C.gn)) ≤ ↑(cut j C.c (walls σ C.gn C.gf) + …)
  simp only [Nat.cast_add, e] at dom
  --> dom : ↑(cut (j + 1) … …) + ↑(gain j C.c (symbol j S.p w K C.gn)) ≤ ↑(cut j C.c (walls σ C.gn C.gf)) + (↑(paid j w b b') + (1 + sg (b 0 + b' 0) * (↑(lam j S.p w K) - 1)))
  rw [g4 (shift _ _ _) (by unfold shift; exact Nat.mod_lt _ (by omega)), ← symbol]; /-> ⊢ ↑(cut (j + 1) … (moved j (symbol j S.p w K C.gn) (walls σ C.gn C.gf) (broken j S.p w K σ (b' (si j) + 2 * b' 0)) (shift j C.c (symbol j S.p w K C.gn)))) + … ≤ … -/ linarith

lemma below_turn (F : Facts) {S A B b E} (ok : S.ok 7 0) (h : Below 7 0 S A B b E) {b' : ℕ → ℕ}
    (hb : ∀ i < 7 + 1, b' i = b (7 - i)) : Below 0 0 S.turn B A b' E := by
  obtain ⟨e1, e2, e3, e4, σ, hσ, bits, h⟩ := h
  --> e1 : A.x = S.x;  e2 : A.p = S.p;  e3 : B.x = S.x2;  e4 : B.p = S.p2;  σ : ℕ;  hσ : σ < 2 ^ (7 + 1)
  --> bits : ∀ i < 7 + 1, bit σ i = b i
  --> h : ∀ q < nQ 0, ∀ r < nQ 0, ↑(cut 7 (S.C q r).c (walls σ (S.C q r).gn (S.C q r).gf)) + (S.C q r).acc ≤ E + A.Λ q + B.Λ r
  obtain ⟨r1, r2, r3⟩ := fRev F σ hσ
  --> r1 : rv σ < 2 * 128;  r2 : ∀ i < 7 + 1, bit (rv σ) i = bit σ (7 - i)
  --> r3 : ∀ gn < 4, ∀ gf < 4, cut 0 0 (walls σ gn gf) = 0 ∧ ∀ c < nC 0, cut 0 c (walls (rv σ) gf gn) ≤ cut 7 c (walls σ gn gf)
  refine ⟨e3, e4, e1, e2, _, r1, fun i hi => by rw [r2 i hi, hb i hi, bits _ (by omega)], fun r hr q hq => ?_⟩
  --> r : ℕ;  hr : r < nQ 0;  q : ℕ;  hq : q < nQ 0
  --> ⊢ ↑(cut 0 (S.turn.C r q).c (walls (rv σ) (S.turn.C r q).gn (S.turn.C r q).gf)) + (S.turn.C r q).acc ≤ E + B.Λ r + A.Λ q
  obtain ⟨d1, d2, d3⟩ := ok.2.2.2.2 q hq r hr
  --> d1 : (S.C q r).c < nC 7;  d2 : (S.C q r).gn < 4;  d3 : (S.C q r).gf < 4
  have := (Nat.cast_le (α := ℝ)).2 ((r3 _ d2 _ d3).2 _ (d1.trans_eq (fLen F).1))
  --> this : ↑(cut 0 (S.C q r).c (walls (rv σ) (S.C q r).gf (S.C q r).gn)) ≤ ↑(cut 7 (S.C q r).c (walls σ (S.C q r).gn (S.C q r).gf))
  simp only [St.turn]; /-> ⊢ ↑(cut 0 (S.C q r).c (walls (rv σ) (S.C q r).gf (S.C q r).gn)) + (S.C q r).acc ≤ E + B.Λ r + A.Λ q -/ linarith [h q hq r hr]

lemma encode : ∀ (n : ℕ) (b : ℕ → ℕ), (∀ i, b i < 2) → ∃ σ < 2 ^ n, ∀ i < n, bit σ i = b i
  | 0, _, _ => ⟨0, by simp⟩
  | n + 1, b, hb => by
    --> ⊢ ∃ σ < 2 ^ (n + 1), ∀ i < n + 1, bit σ i = b i
    obtain ⟨σ, h1, h2⟩ := encode n (fun i => b (i + 1)) fun _ => hb _
    --> σ : ℕ;  h1 : σ < 2 ^ n;  h2 : ∀ i < n, bit σ i = b (i + 1)
    have := hb 0
    --> this : b 0 < 2
    refine ⟨b 0 + 2 * σ, by omega, fun i hi => ?_⟩
    --> i : ℕ;  hi : i < n + 1  ⊢ bit (b 0 + 2 * σ) i = b i
    cases i with
    --> hi : 0 < n + 1  ⊢ bit (b 0 + 2 * σ) 0 = b 0
    | zero => unfold bit; /-> ⊢ (b 0 + 2 * σ) / 2 ^ 0 % 2 = b 0 -/ omega
    --> hi : i + 1 < n + 1  ⊢ bit (b 0 + 2 * σ) (i + 1) = b (i + 1)
    | succ i => rw [← h2 i (by omega), bit, bit, pow_succ', ← Nat.div_div_eq_div_mul, show (b 0 + 2 * σ) / 2 = σ by omega]

lemma below_tot (F : Facts) : ∃ M : ℝ, ∀ S A B b E, S.ok 0 0 → Below 0 0 S A B b E → S.tot 0 0 ≤ M + E + A.sum + B.sum := by
  obtain ⟨M, hM⟩ := Finite.exists_le fun z : Fin (nC 0) × Fin 4 × Fin 4 × Fin (nS 0) × Fin 16 × Fin (nS 0) × Fin 16 =>
    Pot 0 0 ⟨z.1, z.2.1, z.2.2.1, 0⟩ z.2.2.2.1 z.2.2.2.2.1 z.2.2.2.2.2.1 z.2.2.2.2.2.2
  --> M : ℝ
  --> hM : ∀ (i : Fin (nC 0) × Fin 4 × Fin 4 × Fin (nS 0) × Fin 16 × Fin (nS 0) × Fin 16), Pot 0 0 { c := ↑i.1, gn := ↑i.2.1, gf := ↑i.2.2.1, acc := 0 } ↑i.2.2.2.1 ↑i.2.2.2.2.1 ↑i.2.2.2.2.2.1 ↑i.2.2.2.2.2.2 ≤ M
  refine ⟨∑ _q ∈ range (nQ 0), ∑ _r ∈ range (nQ 0), M, ?_⟩
  --> ⊢ ∀ (S : St) (A B : Src) (b : ℕ → ℕ) (E : ℝ), S.ok 0 0 → Below 0 0 S A B b E → S.tot 0 0 ≤ ∑ _q ∈ range (nQ 0), ∑ _r ∈ range (nQ 0), M + E + A.sum + B.sum
  rintro S A B b E ⟨h1, h2, h3, h4, h5⟩ ⟨e1, e2, e3, e4, σ, -, -, h⟩
  --> S : St;  A B : Src;  b : ℕ → ℕ;  E : ℝ;  h1 : S.x < nX 0;  h2 : S.p < 16;  h3 : S.x2 < nX 0
  --> h4 : S.p2 < 16;  h5 : ∀ q < nQ 0, ∀ r < nQ 0, (S.C q r).ok 0;  e1 : A.x = S.x;  e2 : A.p = S.p
  --> e3 : B.x = S.x2;  e4 : B.p = S.p2;  σ : ℕ
  --> h : ∀ q < nQ 0, ∀ r < nQ 0, ↑(cut 0 (S.C q r).c (walls σ (S.C q r).gn (S.C q r).gf)) + (S.C q r).acc ≤ E + A.Λ q + B.Λ r
  have z : 0 < 7 := by omega
  have one : ∀ x < nX 0, ∀ p < 16, ∑ q ∈ range (nQ 0), ch 0 (hom 0 x q) p = 1 := fun x hx p hp => by
    --> x : ℕ;  hx : x < nX 0;  p : ℕ;  hp : p < 16  ⊢ ∑ q ∈ range (nQ 0), ch 0 (hom 0 x q) p = 1
    simp only [ch, ← sum_div, fOne F x hx p hp, div_self (fPos F).1.ne']
  trans ∑ q ∈ range (nQ 0), ∑ r ∈ range (nQ 0), (M + E * ch 0 (hom 0 S.x q) S.p * ch 0 (hom 0 S.x2 r) S.p2
    + ch 0 (hom 0 S.x q) S.p * A.Λ q * ch 0 (hom 0 S.x2 r) S.p2 + ch 0 (hom 0 S.x q) S.p * (ch 0 (hom 0 S.x2 r) S.p2 * B.Λ r))
  --> ⊢ S.tot 0 0 ≤ ∑ q ∈ range (nQ 0), ∑ r ∈ range (nQ 0), (M + E * ch 0 (hom 0 S.x q) S.p * ch 0 (hom 0 S.x2 r) S.p2 + ch 0 (hom 0 S.x q) S.p * A.Λ q * ch 0 (hom 0 S.x2 r) S.p2 + ch 0 (hom 0 S.x q) S.p * (ch 0 (hom 0 S.x2 r) S.p2 * B.Λ r))
  · refine sum_le_sum fun q hq => sum_le_sum fun r hr => ?_
    --> q : ℕ;  hq : q ∈ range (nQ 0);  r : ℕ;  hr : r ∈ range (nQ 0)
    --> ⊢ Pot 0 0 (S.C q r) (hom 0 S.x q) S.p (hom 0 S.x2 r) S.p2 ≤ … + …
    rw [mem_range] at hq hr
    --> hq : q < nQ 0;  hr : r < nQ 0
    obtain ⟨d1, d2, d3⟩ := h5 q hq r hr
    --> d1 : (S.C q r).c < nC 0;  d2 : (S.C q r).gn < 4;  d3 : (S.C q r).gf < 4
    have s1 := fHom F 0 z _ h1 q hq
    --> s1 : hom 0 S.x q < nS 0
    have s2 := fHom F 0 z _ h3 r hr
    --> s2 : hom 0 S.x2 r < nS 0
    have a := hM (⟨_, d1⟩, ⟨_, d2⟩, ⟨_, d3⟩, ⟨_, s1⟩, ⟨_, h2⟩, ⟨_, s2⟩, ⟨_, h4⟩)
    have c := mul_le_mul_of_nonneg_right ((le_add_of_nonneg_left (Nat.cast_nonneg _)).trans (h q hq r hr))
      (mul_nonneg (ch_nonneg F z s1 h2) (ch_nonneg F z s2 h4))
    --> c : (S.C q r).acc * (ch 0 (hom 0 S.x q) S.p * ch 0 (hom 0 S.x2 r) S.p2) ≤ (E + A.Λ q + B.Λ r) * (ch 0 (hom 0 S.x q) S.p * ch 0 (hom 0 S.x2 r) S.p2)
    simp only [Pot] at a ⊢; /-> a : (0 + ↑(W 0 (S.C q r).c) / 4294967296) * (ch 0 (hom 0 S.x q) S.p * ch 0 (hom 0 S.x2 r) S.p2) + expand 0 0 0 (val0 0 (S.C q r).c) (S.C q r).gn (hom 0 S.x q) S.p (S.C q r).gf (hom 0 S.x2 r) S.p2 ≤ M  ⊢ ((S.C q r).acc + ↑(W 0 (S.C q r).c) / 4294967296) * (ch 0 (hom 0 S.x q) S.p * ch 0 (hom 0 S.x2 r) S.p2) + expand 0 0 0 (val0 0 (S.C q r).c) (S.C q r).gn (hom 0 S.x q) S.p (S.C q r).gf (hom 0 S.x2 r) S.p2 ≤ … -/ linarith
  --> ⊢ ∑ q ∈ range (nQ 0), ∑ r ∈ range (nQ 0), (M + E * ch 0 (hom 0 S.x q) S.p * ch 0 (hom 0 S.x2 r) S.p2 + ch 0 (hom 0 S.x q) S.p * A.Λ q * ch 0 (hom 0 S.x2 r) S.p2 + ch 0 (hom 0 S.x q) S.p * (ch 0 (hom 0 S.x2 r) S.p2 * B.Λ r)) ≤ …
  · simp only [sum_add_distrib, ← mul_sum, ← sum_mul, one _ h1 _ h2, one _ h3 _ h4, Src.sum, e1, e2, e3, e4]; /-> ⊢ ∑ x ∈ range (nQ 0), ∑ x ∈ range (nQ 0), M + E * 1 * 1 + (∑ i ∈ range (nQ 0), ch 0 (hom 0 S.x i) S.p * A.Λ i) * 1 + 1 * ∑ i ∈ range (nQ 0), ch 0 (hom 0 S.x2 i) S.p2 * B.Λ i ≤ ∑ x ∈ range (nQ 0), ∑ x ∈ range (nQ 0), M + E + ∑ i ∈ range (nQ 0), ch 0 (hom 0 S.x i) S.p * A.Λ i + ∑ i ∈ range (nQ 0), ch 0 (hom 0 S.x2 i) S.p2 * B.Λ i -/ linarith

theorem path_bound (F : Facts) : ∃ M : ℝ, ∀ (ω : ℕ → ℕ → ℕ) (b : ℕ → ℕ → ℕ → ℕ), (∀ v j, ω v j < 16) → (∀ v j i, b v j i < 2) →
    (∀ v, ∀ j < 7, ∀ i < 7 + 1, ¬(i = si j ∧ j + 1 < 7) → ¬(i = 0 ∧ j = 2) → b v (j + 1) i = b v j i) →
    (∀ v, ∀ i < 7 + 1, b (v + 1) 0 i = b v 7 (7 - i)) → ∀ n, (run ω (2 * n)).tot 0 0 ≤
      M + ∑ v ∈ range (2 * n), ∑ j ∈ range 7, (paid j (ω v j) (b v j) (b v (j + 1)) + (1 - rate j))
      + (seam (fun v => ω (2 * v)) (fun v j => b (2 * v) j 0 + b (2 * v) (j + 1) 0) n).sum
      + (seam (fun v => ω (2 * v + 1)) (fun v j => b (2 * v + 1) j 0 + b (2 * v + 1) (j + 1) 0) n).sum := by
  obtain ⟨M, hM⟩ := below_tot F
  --> M : ℝ
  --> hM : ∀ (S : St) (A B : Src) (b : ℕ → ℕ) (E : ℝ), S.ok 0 0 → Below 0 0 S A B b E → S.tot 0 0 ≤ M + E + A.sum + B.sum
  refine ⟨M, fun ω b hω hb stay turn n => hM _ _ _ (b (2 * n) 0) _ (run_ok F hω _) ?_⟩
  --> ω : ℕ → ℕ → ℕ;  b : ℕ → ℕ → ℕ → ℕ;  hω : ∀ (v j : ℕ), ω v j < 16;  hb : ∀ (v j i : ℕ), b v j i < 2
  --> stay : ∀ (v j : ℕ), j < 7 → ∀ i < 7 + 1, ¬(i = si j ∧ j + 1 < 7) → ¬(i = 0 ∧ j = 2) → b v (j + 1) i = b v j i
  --> turn : ∀ (v i : ℕ), i < 7 + 1 → b (v + 1) 0 i = b v 7 (7 - i);  n : ℕ
  --> ⊢ Below 0 0 (run ω (2 * n)) … … (b (2 * n) 0) (∑ v ∈ range (2 * n), ∑ j ∈ range 7, (↑(paid j (ω v j) (b v j) (b v (j + 1))) + (1 - rate j)))
  have one : ∀ {v A B E}, Below 0 0 (run ω v) A B (b v 0) E → Below 0 0 (run ω (v + 1)) B (A.visit (ω v) (fun j => b v j 0 + b v (j + 1) 0) 7)
      (b (v + 1) 0) (E + ∑ j ∈ range 7, (paid j (ω v j) (b v j) (b v (j + 1)) + (1 - rate j))) := by
    intro v A B E h
    --> v : ℕ;  A B : Src;  E : ℝ;  h : Below 0 0 (run ω v) A B (b v 0) E
    have : ∀ j ≤ 7, Below j (j % 7) ((run ω v).visit (ω v) j) (A.visit (ω v) (fun j => b v j 0 + b v (j + 1) 0) j) B
        (b v j) (E + ∑ j ∈ range j, (paid j (ω v j) (b v j) (b v (j + 1)) + (1 - rate j))) := by
      intro j
      --> j : ℕ
      --> ⊢ j ≤ 7 → Below j (j % 7) ((run ω v).visit (ω v) j) (A.visit (ω v) (fun j => b v j 0 + b v (j + 1) 0) j) B (b v j) (E + ∑ j ∈ range j, (↑(paid j (ω v j) (b v j) (b v (j + 1))) + (1 - rate j)))
      induction j with
      --> ⊢ 0 ≤ 7 → Below 0 (0 % 7) ((run ω v).visit (ω v) 0) (A.visit (ω v) (fun j => b v j 0 + b v (j + 1) 0) 0) B (b v 0) (E + ∑ j ∈ range 0, …)
      | zero => intro _; rw [sum_range_zero, add_zero]; /-> a✝ : 0 ≤ 7  ⊢ Below 0 (0 % 7) ((run ω v).visit (ω v) 0) (A.visit (ω v) (fun j => b v j 0 + b v (j + 1) 0) 0) B (b v 0) E -/ exact h
      | succ j ih =>
        --> ih : j ≤ 7 → Below j (j % 7) ((run ω v).visit (ω v) j) (A.visit (ω v) (fun j => b v j 0 + b v (j + 1) 0) j) B (b v j) (E + ∑ j ∈ range j, (↑(paid j (ω v j) (b v j) (b v (j + 1))) + (1 - rate j)))
        --> ⊢ j + 1 ≤ 7 → Below (j + 1) ((j + 1) % 7) ((run ω v).visit (ω v) (j + 1)) (A.visit (ω v) (fun j => b v j 0 + b v (j + 1) 0) (j + 1)) B (b v (j + 1)) (E + ∑ j ∈ range (j + 1), …)
        intro (hj : j < 7)
        --> hj : j < 7
        have ih := ih hj.le
        --> ih : Below j (j % 7) ((run ω v).visit (ω v) j) (A.visit (ω v) (fun j => b v j 0 + b v (j + 1) 0) j) B (b v j) (E + ∑ j ∈ range j, (↑(paid j (ω v j) (b v j) (b v (j + 1))) + (1 - rate j)))
        rw [Nat.mod_eq_of_lt hj] at ih
        --> ih : Below j j ((run ω v).visit (ω v) j) … B (b v j) …
        rw [sum_range_succ, ← add_assoc]
        --> ⊢ Below (j + 1) ((j + 1) % 7) ((run ω v).visit (ω v) (j + 1)) … B (b v (j + 1)) (E + ∑ x ∈ range j, (↑(paid x (ω v x) (b v x) (b v (x + 1))) + (1 - rate x)) + …)
        exact below_step F hj (hω v j) (visit_ok' F (run_ok F hω v) (hω v) hj) ih (hb _ _) (stay v j hj)
    exact below_turn F (visit_ok F (run_ok F hω v) (hω v) 7 le_rfl) (this 7 le_rfl) (turn v)
  induction n with
  | zero =>
    --> ⊢ Below 0 0 (run ω (2 * 0)) (seam (fun v => ω (2 * v)) … 0) (seam (fun v => ω (2 * v + 1)) … 0) (b (2 * 0) 0) (∑ v ∈ range (2 * 0), …)
    obtain ⟨σ, h1, h2⟩ := encode (7 + 1) _ (hb 0 0)
    --> σ : ℕ;  h1 : σ < 2 ^ (7 + 1);  h2 : ∀ i < 7 + 1, bit σ i = b 0 0 i
    refine ⟨rfl, rfl, rfl, rfl, σ, h1, h2, fun q _ r _ => ?_⟩
    --> q : ℕ;  x✝¹ : q < nQ 0;  r : ℕ;  x✝ : r < nQ 0
    --> ⊢ ↑(cut 0 ((run ω (2 * 0)).C q r).c (walls σ ((run ω (2 * 0)).C q r).gn ((run ω (2 * 0)).C q r).gf)) + ((run ω (2 * 0)).C q r).acc ≤ ∑ v ∈ range (2 * 0), … + (seam (fun v => ω (2 * v)) (fun v j => b (2 * v) j 0 + b (2 * v) (j + 1) 0) 0).Λ q + (seam (fun v => ω (2 * v + 1)) (fun v j => b (2 * v + 1) j 0 + b (2 * v + 1) (j + 1) 0) 0).Λ r
    simp [run, start, seam, ((fRev F σ h1).2.2 0 (by omega) 0 (by omega)).1]
  | succ n ih =>
    --> ih : Below 0 0 (run ω (2 * n)) (seam (fun v => ω (2 * v)) (fun v j => b (2 * v) j 0 + b (2 * v) (j + 1) 0) n) (seam (fun v => ω (2 * v + 1)) (fun v j => b (2 * v + 1) j 0 + b (2 * v + 1) (j + 1) 0) n) (b (2 * n) 0) (∑ v ∈ range (2 * n), ∑ j ∈ range 7, (↑(paid j (ω v j) (b v j) (b v (j + 1))) + (1 - rate j)))
    --> ⊢ Below 0 0 (run ω (2 * (n + 1))) (seam (fun v => ω (2 * v)) … (n + 1)) (seam (fun v => ω (2 * v + 1)) … (n + 1)) (b (2 * (n + 1)) 0) (∑ v ∈ range (2 * (n + 1)), …)
    rw [show 2 * (n + 1) = 2 * n + 1 + 1 from rfl, sum_range_succ, sum_range_succ]
    --> ⊢ Below 0 0 (run ω (2 * n + 1 + 1)) … … (b (2 * n + 1 + 1) 0) (∑ x ∈ range (2 * n), ∑ j ∈ range 7, (↑(paid j (ω x j) (b x j) (b x (j + 1))) + (1 - rate j)) + ∑ j ∈ range 7, (↑(paid j (ω (2 * n) j) (b (2 * n) j) (b (2 * n) (j + 1))) + (1 - rate j)) + ∑ j ∈ range 7, (↑(paid j (ω (2 * n + 1) j) (b (2 * n + 1) j) (b (2 * n + 1) (j + 1))) + (1 - rate j)))
    exact one (one ih)

/-! ## Strips on the torus -/

/-- A bond of the plane: a site and an axis. -/
abbrev Edge := (ℤ × ℤ) × Bool
/-- The glide reflection that takes one visit to the next. -/
def glide (B : Edge) : Edge := ((B.1.2 + 7, B.1.1 + 1 - 7), !B.2)
def mirror (B : Edge) : Edge := ((B.1.2, B.1.1), !B.2)
lemma mirror_mirror (B) : mirror (mirror B) = B := by simp [mirror]
def tip (B : Edge) : ℤ × ℤ := if B.2 then (B.1.1, B.1.2 + 1) else (B.1.1 + 1, B.1.2)
/-- Where spin `i` of the cut is before step `j`. -/
def place' (j i : ℕ) : ℤ × ℤ :=
  if 3 ≤ j ∧ i + 1 < j ∧ i + 3 ≤ 7 then (i + 1, 1 - i) else if i + j ≤ 2 then (i, -i) else (i, 1 - i)
/-- The last step has no series bond, so it reads one far away and ignores it. -/
def series (j : ℕ) : Edge := (place' j (if j + 1 < 7 then si j else 3 * 7), decide (j < 2))
def parallel (j : ℕ) : Edge := (place' j (po j), decide (2 ≤ j))
def loc (j β : ℕ) : Edge := if β = 0 then series j else if β = 1 then parallel j else if β = 2 then mirror (series j) else mirror (parallel j)

lemma loc_inj {v v' j j' β β' : ℕ} (hj : j < 7) (hj' : j' < 7) (hβ : β < 4) (hβ' : β' < 4) (hv : v ≤ v')
    (h : glide^[v] (loc j β) = glide^[v'] (loc j' β')) : v = v' ∧ j = j' ∧ β = β' := by
  have inj : Function.Injective glide := by rintro ⟨⟨a, b⟩, c⟩ ⟨⟨d, e⟩, f⟩ h; /-> c : Bool;  a b : ℤ;  f : Bool;  d e : ℤ;  h : glide ((a, b), c) = glide ((d, e), f)  ⊢ ((a, b), c) = ((d, e), f) -/ simp_all [glide]
  obtain ⟨n, rfl⟩ := Nat.exists_eq_add_of_le hv
  --> n : ℕ;  hv : v ≤ v + n;  h : glide^[v] (loc j β) = glide^[v + n] (loc j' β')
  --> ⊢ v = v + n ∧ j = j' ∧ β = β'
  rw [Function.iterate_add_apply] at h
  --> h : glide^[v] (loc j β) = glide^[v] (glide^[n] (loc j' β'))
  have h := inj.iterate v h
  --> h : loc j β = glide^[n] (loc j' β')
  have time : ∀ (n : ℕ) B, (glide^[n] B).1.1 + (glide^[n] B).1.2 = B.1.1 + B.1.2 + n := fun n B => by
    --> hv : v ≤ v + n✝;  h✝ : glide^[v] (loc j β) = glide^[v] (glide^[n✝] (loc j' β'))
    --> h : loc j β = glide^[n✝] (loc j' β');  B : Edge
    --> ⊢ (glide^[n] B).1.1 + (glide^[n] B).1.2 = B.1.1 + B.1.2 + ↑n
    induction n with
    --> hv : v ≤ v + n;  h : loc j β = glide^[n] (loc j' β')
    --> ⊢ (glide^[0] B).1.1 + (glide^[0] B).1.2 = B.1.1 + B.1.2 + ↑0
    | zero => simp
    --> ih : (glide^[n] B).1.1 + (glide^[n] B).1.2 = B.1.1 + B.1.2 + ↑n
    --> ⊢ (glide^[n + 1] B).1.1 + (glide^[n + 1] B).1.2 = B.1.1 + B.1.2 + ↑(n + 1)
    | succ n ih => rw [Function.iterate_succ_apply', glide]; dsimp only; /-> ⊢ (glide^[n] B).1.2 + 7 + ((glide^[n] B).1.1 + 1 - 7) = B.1.1 + B.1.2 + ↑(n + 1) -/ omega
  have a : ∀ j < 7, ∀ β < 4, 0 ≤ (loc j β).1.1 + (loc j β).1.2 ∧ (loc j β).1.1 + (loc j β).1.2 ≤ 1 := by decide +kernel
  have b : ∀ (j j' : Fin 7) (β β' : Fin 4), loc j β ≠ glide (loc j' β') ∧ (loc j β = loc j' β' → j.1 = j' ∧ β.1 = β') := by decide +kernel
  have b := b ⟨j, hj⟩ ⟨j', hj'⟩ ⟨β, hβ⟩ ⟨β', hβ'⟩
  --> b : loc ↑⟨j, hj⟩ ↑⟨β, hβ⟩ ≠ glide (loc ↑⟨j', hj'⟩ ↑⟨β', hβ'⟩) ∧ (loc ↑⟨j, hj⟩ ↑⟨β, hβ⟩ = loc ↑⟨j', hj'⟩ ↑⟨β', hβ'⟩ → ↑⟨j, hj⟩ = ↑⟨j', hj'⟩ ∧ ↑⟨β, hβ⟩ = ↑⟨β', hβ'⟩)
  have t := time n (loc j' β')
  --> t : (glide^[n] (loc j' β')).1.1 + (glide^[n] (loc j' β')).1.2 = (loc j' β').1.1 + (loc j' β').1.2 + ↑n
  rw [← h] at t
  --> t : (loc j β).1.1 + (loc j β).1.2 = (loc j' β').1.1 + (loc j' β').1.2 + ↑n
  obtain rfl | rfl : n = 0 ∨ n = 1 := by have := a j hj β hβ; have := a j' hj' β' hβ'; /-> this✝ : 0 ≤ (loc j β).1.1 + (loc j β).1.2 ∧ (loc j β).1.1 + (loc j β).1.2 ≤ 1;  this : 0 ≤ (loc j' β').1.1 + (loc j' β').1.2 ∧ (loc j' β').1.1 + (loc j' β').1.2 ≤ 1 -/ omega
  --> ⊢ v = v + 0 ∧ j = j' ∧ β = β'
  · exact ⟨rfl, b.2 h⟩
  --> ⊢ v = v + 1 ∧ j = j' ∧ β = β'
  · exact absurd h b.1

lemma visit_congr (S : St) {ω ω' : ℕ → ℕ} : ∀ j, (∀ i < j, ω i = ω' i) → S.visit ω j = S.visit ω' j
  | 0, _ => rfl
  | j + 1, h => by rw [St.visit, St.visit, visit_congr S j fun i hi => h i (by omega), h j (by omega)]
lemma run_congr {ω ω' : ℕ → ℕ → ℕ} : ∀ v, (∀ u < v, ∀ j < 7, ω u j = ω' u j) → run ω v = run ω' v
  | 0, _ => rfl
  | v + 1, h => by rw [run, run, run_congr v fun i hi => h i (by omega), visit_congr _ _ (h v (by omega))]

section Torus
variable {L : ℕ} [NeZero L]

def coin (x : Bool) : ℝ := if x then concentration else 1 - concentration
lemma prob_nonneg (J : Sample L) : 0 ≤ probability J := prod_nonneg fun _ _ => by split_ifs <;> norm_num [concentration]
lemma prob_sum : ∑ J : Sample L, probability J = 1 := by
  refine (Fintype.prod_sum fun (_ : Site L × Fin dimension) x => coin x).symm.trans ?_
  --> ⊢ ∏ i, ∑ j, coin j = 1
  simp [coin]

lemma resample (b : Site L × Fin dimension) (f : Sample L → ℝ) :
    ∑ J, probability J * f J = ∑ J, probability J * ∑ x, coin x * f (Function.update J b x) := by
  have inv : Function.Involutive fun z : Sample L × Bool => (Function.update z.1 b z.2, z.1 b) := fun z => by simp
  trans ∑ z : Sample L × Bool, probability z.1 * coin z.2 * f z.1
  --> ⊢ ∑ J, probability J * f J = ∑ z, probability z.1 * coin z.2 * f z.1
  · rw [Fintype.sum_prod_type]; /-> ⊢ ∑ J, probability J * f J = ∑ x, ∑ y, probability (x, y).1 * coin (x, y).2 * f (x, y).1 -/ exact sum_congr rfl fun J _ => by simp [coin]; /-> J : Sample L;  x✝ : J ∈ univ  ⊢ probability J * f J = probability J * concentration * f J + probability J * (1 - concentration) * f J -/ ring
  --> ⊢ ∑ z, probability z.1 * coin z.2 * f z.1 = ∑ J, probability J * ∑ x, coin x * f (Function.update J b x)
  rw [← inv.bijective.sum_comp, Fintype.sum_prod_type]; refine sum_congr rfl fun J _ => ?_
  --> J : Sample L;  x✝ : J ∈ univ
  --> ⊢ ∑ y, probability (Function.update (J, y).1 b (J, y).2, (J, y).1 b).1 * coin (Function.update (J, y).1 b (J, y).2, (J, y).1 b).2 * f (Function.update (J, y).1 b (J, y).2, (J, y).1 b).1 = …
  rw [mul_sum]; refine sum_congr rfl fun x _ => ?_
  --> x : Bool;  x✝ : x ∈ univ
  --> ⊢ probability (Function.update (J, x).1 b (J, x).2, (J, x).1 b).1 * coin (Function.update (J, x).1 b (J, x).2, (J, x).1 b).2 * f (Function.update (J, x).1 b (J, x).2, (J, x).1 b).1 = probability J * (coin x * f (Function.update J b x))
  have e : ∀ J : Sample L, probability J = coin (J b) * ∏ c ∈ univ.erase b, coin (J c) := fun J =>
    (mul_prod_erase univ (fun c => coin (J c)) (mem_univ b)).symm
  simp only [e, Function.update_self]
  --> ⊢ (coin x * ∏ c ∈ univ.erase b, coin (Function.update J b x c)) * coin (J b) * f (Function.update J b x) = (coin (J b) * ∏ c ∈ univ.erase b, coin (J c)) * …
  rw [prod_congr rfl fun c hc => congrArg coin (Function.update_of_ne (ne_of_mem_erase hc) x J)]; /-> ⊢ (coin x * ∏ c ∈ univ.erase b, coin (J c)) * coin (J b) * f (Function.update J b x) = … -/ ring

/-- A frame is an origin and an order of the two axes `ax` of a plane. -/
abbrev Frame (L : ℕ) := Site L × Bool
variable (ax : Bool → Fin dimension)
def unit (k : Fin dimension) : Site L := Pi.single k 1
def site (φ : Frame L) (P : ℤ × ℤ) : Site L := φ.1 + (P.1 • unit (ax φ.2) + P.2 • unit (ax !φ.2))
def bond (φ : Frame L) (B : Edge) : Site L × Fin dimension := (site ax φ B.1, ax (φ.2 ^^ B.2))
def onward (φ : Frame L) : Frame L := (site ax φ (7, 1 - 7), !φ.2)
def other (φ : Frame L) : Frame L := (φ.1, !φ.2)

lemma bond_onward (φ : Frame L) (B) : bond ax (onward ax φ) B = bond ax φ (glide B) := by
  refine Prod.ext ?_ (by simp [bond, onward, glide])
  --> ⊢ (bond ax (onward ax φ) B).1 = (bond ax φ (glide B)).1
  simp only [bond, onward, site, glide, Bool.not_not]; /-> ⊢ φ.1 + (7 • unit (ax φ.2) + (1 - 7) • unit (ax !φ.2)) + (B.1.1 • unit (ax !φ.2) + B.1.2 • unit (ax φ.2)) = φ.1 + ((B.1.2 + 7) • unit (ax φ.2) + (B.1.1 + 1 - 7) • unit (ax !φ.2)) -/ module
lemma bond_other (φ : Frame L) (B) : bond ax (other φ) B = bond ax φ (mirror B) := by
  refine Prod.ext ?_ (by simp [bond, other, mirror])
  --> ⊢ (bond ax (other φ) B).1 = (bond ax φ (mirror B)).1
  simp only [bond, other, site, mirror, Bool.not_not]; /-> ⊢ φ.1 + (B.1.1 • unit (ax !φ.2) + B.1.2 • unit (ax φ.2)) = φ.1 + (B.1.2 • unit (ax φ.2) + B.1.1 • unit (ax !φ.2)) -/ module
lemma bond_iterate (v : ℕ) (φ : Frame L) (B) : bond ax ((onward ax)^[v] φ) B = bond ax φ (glide^[v] B) := by
  induction v generalizing B with
  --> ⊢ bond ax ((onward ax)^[0] φ) B = bond ax φ (glide^[0] B)
  | zero => rfl
  --> ih : ∀ (B : Edge), bond ax ((onward ax)^[v] φ) B = bond ax φ (glide^[v] B)
  --> ⊢ bond ax ((onward ax)^[v + 1] φ) B = bond ax φ (glide^[v + 1] B)
  | succ v ih => rw [Function.iterate_succ_apply', bond_onward, ih]; /-> ⊢ bond ax φ (glide^[v] (glide B)) = bond ax φ (glide^[v + 1] B) -/ rfl
lemma onward_other (n : ℕ) (φ : Frame L) : (onward ax)^[2 * n] (other φ) = other ((onward ax)^[2 * n] φ) := by
  rw [Function.iterate_mul]
  --> ⊢ (onward ax)^[2] ^[n] (other φ) = other ((onward ax)^[2] ^[n] φ)
  refine Function.Commute.iterate_left (f := (onward ax)^[2]) (g := other) (fun φ => Prod.ext ?_ rfl) n φ
  --> ⊢ ((onward ax)^[2] (other φ)).1 = (other ((onward ax)^[2] φ)).1
  simp only [Function.iterate_succ_apply, Function.iterate_zero_apply, onward, other, site, Bool.not_not]; /-> ⊢ φ.1 + (7 • unit (ax !φ.2) + (1 - 7) • unit (ax φ.2)) + (7 • unit (ax φ.2) + (1 - 7) • unit (ax !φ.2)) = φ.1 + (7 • unit (ax φ.2) + (1 - 7) • unit (ax !φ.2)) + (7 • unit (ax !φ.2) + (1 - 7) • unit (ax φ.2)) -/ module
lemma sum_onward (v : ℕ) (f : Frame L → ℝ) : ∑ φ, f ((onward ax)^[v] φ) = ∑ φ, f φ := by
  refine (Function.Bijective.iterate (Finite.injective_iff_bijective.1 ?_) v).sum_comp f
  --> ⊢ Function.Injective (onward ax)
  rintro ⟨x, o⟩ ⟨y, o'⟩ h
  --> x : Site L;  o : Bool;  y : Site L;  o' : Bool;  h : onward ax (x, o) = onward ax (y, o')
  --> ⊢ (x, o) = (y, o')
  obtain rfl : o = o' := by simpa [onward] using congrArg Prod.snd h
  --> ⊢ (x, o) = (y, o)
  rw [show x = y from add_right_cancel (congrArg Prod.fst h)]
lemma sum_bond (B : Edge) (f : Site L × Fin dimension → ℝ) : ∑ φ, f (bond ax φ B) = ∑ o, ∑ x, f (x, ax o) := by
  rw [Fintype.sum_prod_type_right]
  --> ⊢ ∑ y, ∑ x, f (bond ax (x, y) B) = ∑ o, ∑ x, f (x, ax o)
  trans ∑ o, ∑ x, f (x, ax (o ^^ B.2))
  --> ⊢ ∑ y, ∑ x, f (bond ax (x, y) B) = ∑ o, ∑ x, f (x, ax (o ^^ B.2))
  · exact sum_congr rfl fun o _ => Fintype.sum_equiv (Equiv.addRight (B.1.1 • unit (ax o) + B.1.2 • unit (ax !o))) _ _ fun _ => rfl
  --> ⊢ ∑ o, ∑ x, f (x, ax (o ^^ B.2)) = ∑ o, ∑ x, f (x, ax o)
  · cases B.2 <;> simp [add_comm]

def word (J : Sample L) (φ : Frame L) (j : ℕ) : ℕ := (J (bond ax φ (loc j 0))).toNat + 2 * (J (bond ax φ (loc j 1))).toNat
  + 4 * (J (bond ax φ (loc j 2))).toNat + 8 * (J (bond ax φ (loc j 3))).toNat
lemma word_facts : ∀ a b c d : Bool, let w := a.toNat + 2 * b.toNat + 4 * c.toNat + 8 * d.toNat
    w < 16 ∧ c.toNat + 2 * d.toNat + 4 * a.toNat + 8 * b.toNat = mp w ∧ w % 2 = a.toNat ∧ w / 2 % 2 = b.toNat := by decide
lemma word_lt (J : Sample L) (φ j) : word ax J φ j < 16 := (word_facts _ _ _ _).1
lemma word_other (J : Sample L) (φ) : word ax J (other φ) = fun j => mp (word ax J φ j) := by
  ext j; simp only [word, bond_other]
  --> j : ℕ
  --> ⊢ (J (bond ax φ (mirror (loc j 0)))).toNat + 2 * (J (bond ax φ (mirror (loc j 1)))).toNat + 4 * (J (bond ax φ (mirror (loc j 2)))).toNat + 8 * (J (bond ax φ (mirror (loc j 3)))).toNat = mp ((J (bond ax φ (loc j 0))).toNat + 2 * (J (bond ax φ (loc j 1))).toNat + 4 * (J (bond ax φ (loc j 2))).toNat + 8 * (J (bond ax φ (loc j 3))).toNat)
  rw [show mirror (loc j 2) = loc j 0 from mirror_mirror _, show mirror (loc j 3) = loc j 1 from mirror_mirror _]
  --> ⊢ … + 4 * (J (bond ax φ (loc j 0))).toNat + 8 * (J (bond ax φ (loc j 1))).toNat = …
  exact (word_facts (J (bond ax φ (loc j 0))) (J (bond ax φ (loc j 1))) (J (bond ax φ (loc j 2))) (J (bond ax φ (loc j 3)))).2.1
def input (J : Sample L) (φ : Frame L) (v : ℕ) : ℕ → ℕ := word ax J ((onward ax)^[v] φ)

/-- The first `T` visits read different bonds of the torus. -/
def Fits (L T : ℕ) : Prop := ∀ [NeZero L] (φ : Frame L), ∀ v < T, ∀ v' < T, ∀ j < 7, ∀ j' < 7, ∀ β < 4, ∀ β' < 4,
  bond ax φ (glide^[v] (loc j β)) = bond ax φ (glide^[v'] (loc j' β')) → glide^[v] (loc j β) = glide^[v'] (loc j' β')

lemma fresh {T : ℕ} (fits : Fits ax L T) (φ : Frame L) (v) (hv : v < T) (j) (hj : j < 7) (G : St → ℕ → ℝ) :
    ∑ J, probability J * G ((run (input ax J φ) v).visit (input ax J φ v) j) (input ax J φ v j) =
      ∑ J, probability J * ∑ w ∈ range 16, pr w * G ((run (input ax J φ) v).visit (input ax J φ v) j) w := by
  let e := fun v j β => bond ax ((onward ax)^[v] φ) (loc j β)
  have ne : ∀ u ≤ v, ∀ i < 7, ∀ α < 4, ∀ β < 4, ¬(u = v ∧ i = j ∧ α = β) → ∀ (J : Sample L) x, Function.update J (e v j β) x (e u i α) = J (e u i α) :=
    fun u hu i hi α hα β hβ n J x => Function.update_of_ne (fun h => n (loc_inj hi hj hα hβ hu
      (fits φ u (by omega) v hv i hi j hj α hα β hβ (by simpa only [e, bond_iterate] using h)))) _ _
  have hin : ∀ J u i, input ax J φ u i = (J (e u i 0)).toNat + 2 * (J (e u i 1)).toNat + 4 * (J (e u i 2)).toNat + 8 * (J (e u i 3)).toNat := fun _ _ _ => rfl
  clear_value e
  have past : ∀ β < 4, ∀ J x, (run (input ax (Function.update J (e v j β) x) φ) v).visit (input ax (Function.update J (e v j β) x) φ v) j
      = (run (input ax J φ) v).visit (input ax J φ v) j := fun β hβ J x => by
    --> β : ℕ;  hβ : β < 4;  J : Site L × Fin dimension → Bool;  x : Bool
    --> ⊢ (run (input ax (Function.update J (e v j β) x) φ) v).visit (input ax (Function.update J (e v j β) x) φ v) j = (run (input ax J φ) v).visit (input ax J φ v) j
    rw [run_congr (ω' := input ax J φ) v, visit_congr (ω' := input ax J φ v) _ j]
    --> ⊢ ∀ i < j, input ax (Function.update J (e v j β) x) φ v i = input ax J φ v i
    · intro i hi; /-> i : ℕ;  hi : i < j -/ simp (disch := omega) only [hin, ne]
    --> ⊢ ∀ u < v, ∀ j_1 < 7, input ax (Function.update J (e v j β) x) φ u j_1 = input ax J φ u j_1
    · intro u hu i hi; /-> u : ℕ;  hu : u < v;  i : ℕ;  hi : i < 7  ⊢ input ax (Function.update J (e v j β) x) φ u i = input ax J φ u i -/ simp (disch := omega) only [hin, ne]
  rw [resample (e v j 0), resample (e v j 1), resample (e v j 2), resample (e v j 3)]
  refine sum_congr rfl fun J _ => congrArg _ ?_
  --> J : Sample L;  x✝ : J ∈ univ  ⊢ (long)
  simp (disch := omega) only [past, hin, ne, Function.update_self]
  --> ⊢ ∑ x, coin x * ∑ x_1, coin x_1 * ∑ x_2, coin x_2 * ∑ x_3, coin x_3 * G … (x_3.toNat + 2 * x_2.toNat + 4 * x_1.toNat + 8 * x.toNat) = …
  norm_num [sum_range_succ, pr, wt, den4, bit, prod_range_succ, coin, concentration]; ring

/-- Twice the indicator that a bond is broken. -/
def unhappy (J : Sample L) (s : Site L → Bool) (b : Site L × Fin dimension) : ℕ :=
  2 * (((s b.1).toNat + (s (b.1 + unit b.2)).toNat + (J b).toNat) % 2)
def spins (s : Site L → Bool) (φ : Frame L) (j i : ℕ) : ℕ := (s (site ax φ (place' j i))).toNat

lemma paid_eq (J : Sample L) (s φ) {j} (hj : j < 7) : paid j (word ax J φ j) (spins ax s φ j) (spins ax s φ (j + 1)) =
    unhappy J s (bond ax φ (parallel j)) + if j + 1 < 7 then unhappy J s (bond ax φ (series j)) else 0 := by
  have t : ∀ B, (bond ax φ B).1 + unit (bond ax φ B).2 = site ax φ (tip B) := by
    rintro ⟨P, _ | _⟩ <;> simp only [bond, site, tip, Bool.xor_false, Bool.xor_true, if_true, Bool.false_eq_true, if_false] <;> module
  have g : ∀ j < 7, tip (parallel j) = place' (j + 1) (pw j) ∧
    (j + 1 < 7 → (series j).1 = place' j (si j) ∧ tip (series j) = place' (j + 1) (si j)) := by decide +kernel
  obtain ⟨w1, w2⟩ : word ax J φ j % 2 = (J (bond ax φ (series j))).toNat ∧ word ax J φ j / 2 % 2 = (J (bond ax φ (parallel j))).toNat :=
    (word_facts _ _ _ _).2.2
  have f : ∀ B, (bond ax φ B).1 = site ax φ B.1 := fun _ => rfl
  simp only [paid, unhappy, t, (g j hj).1, spins]
  simp only [f, show (parallel j).1 = place' j (po j) from rfl]
  split_ifs with h
  --> h : j + 1 < 7  ⊢ (long)
  · rw [((g j hj).2 h).1, ((g j hj).2 h).2]; omega
  --> h : ¬j + 1 < 7
  --> ⊢ 2 * (((s (site ax φ (place' j (po j)))).toNat + (s (site ax φ (place' (j + 1) (pw j)))).toNat + word ax J φ j / 2) % 2) + 0 = 2 * (((s (site ax φ (place' j (po j)))).toNat + (s (site ax φ (place' (j + 1) (pw j)))).toNat + (J (bond ax φ (parallel j))).toNat) % 2) + 0
  · omega

/-- The multiplier terms of the seam through the frame's origin. -/
def terms (J : Sample L) (s : Site L → Bool) (n : ℕ) (φ : Frame L) : ℝ :=
  (seam (fun v => input ax J φ (2 * v)) (fun v j => spins ax s ((onward ax)^[2 * v] φ) j 0 + spins ax s ((onward ax)^[2 * v] φ) (j + 1) 0) n).sum

lemma terms_cancel (F : Facts) (J : Sample L) (s n) : ∑ φ, terms ax J s n φ = 0 := by
  have inv : Function.Involutive (other (L := L)) := fun φ => by simp [other]
  have a := inv.bijective.sum_comp (terms ax J s n)
  --> a : ∑ i, terms ax J s n (other i) = ∑ i, terms ax J s n i
  have b : ∀ φ j, spins ax s (other φ) j 0 = spins ax s φ j 0 := fun φ j => by
    --> φ : Frame L;  j : ℕ  ⊢ spins ax s (other φ) j 0 = spins ax s φ j 0
    have : (place' j 0).1 = (place' j 0).2 := by unfold place'; split_ifs <;> simp; /-> h✝¹ : ¬(3 ≤ j ∧ 0 + 1 < j ∧ 0 + 3 ≤ 7);  h✝ : ¬0 + j ≤ 2  ⊢ False -/ omega
    simp only [spins, site, other, this, Bool.not_not, add_comm]
  have c : ∀ φ, terms ax J s n (other φ) = -terms ax J s n φ := fun φ => by
    --> φ : Frame L  ⊢ terms ax J s n (other φ) = -terms ax J s n φ
    simp only [terms, input, onward_other, word_other, b]; /-> ⊢ (seam (fun v j => mp (word ax J ((onward ax)^[2 * v] φ) j)) (fun v j => spins ax s ((onward ax)^[2 * v] φ) j 0 + spins ax s ((onward ax)^[2 * v] φ) (j + 1) 0) n).sum = -(seam (fun v => word ax J ((onward ax)^[2 * v] φ)) (fun v j => spins ax s ((onward ax)^[2 * v] φ) j 0 + spins ax s ((onward ax)^[2 * v] φ) (j + 1) 0) n).sum -/ exact seam_mirror F (fun _ _ => word_lt ax _ _ _) _ _
  simp only [c, sum_neg_distrib] at a; /-> a : -∑ x, terms ax J s n x = ∑ x, terms ax J s n x -/ linarith
end Torus

lemma fits {ax : Bool → Fin dimension} (hax : Function.Injective ax) (T : ℕ) : ∀ᶠ L in Filter.atTop, Fits ax L T := by
  have key : ∀ B B' : Edge, ∀ᶠ L : ℕ in Filter.atTop, ∀ φ : Frame L, bond ax φ B = bond ax φ B' → B = B' := by
    rintro ⟨⟨a, b⟩, k⟩ ⟨⟨c, d⟩, k'⟩
    --> k : Bool;  a b : ℤ;  k' : Bool;  c d : ℤ
    --> ⊢ ∀ᶠ (L : ℕ) in Filter.atTop, ∀ (φ : Frame L), bond ax φ ((a, b), k) = bond ax φ ((c, d), k') → ((a, b), k) = ((c, d), k')
    filter_upwards [Filter.eventually_gt_atTop ((c - a).natAbs + (d - b).natAbs)] with L hL φ h
    --> L : ℕ;  hL : (c - a).natAbs + (d - b).natAbs < L;  φ : Frame L
    --> h : bond ax φ ((a, b), k) = bond ax φ ((c, d), k')
    have n : ax φ.2 ≠ ax !φ.2 := hax.ne (by simp)
    have h1 : (a : ZMod L) = c := by simpa [bond, site, unit, n, n.symm] using congrFun (congrArg Prod.fst h) (ax φ.2)
    have h2 : (b : ZMod L) = d := by simpa [bond, site, unit, n, n.symm] using congrFun (congrArg Prod.fst h) (ax !φ.2)
    have h3 : k = k' := by simpa using hax (congrArg Prod.snd h)
    rw [ZMod.intCast_eq_intCast_iff_dvd_sub] at h1 h2
    --> h1 : ↑L ∣ c - a;  h2 : ↑L ∣ d - b
    have h1 := Int.eq_zero_of_dvd_of_natAbs_lt_natAbs h1 (by omega)
    --> h1 : c - a = 0
    have h2 := Int.eq_zero_of_dvd_of_natAbs_lt_natAbs h2 (by omega)
    --> h2 : d - b = 0
    rw [h3, show a = c by omega, show b = d by omega]
  have := Filter.eventually_all.2 fun x : Fin T × Fin 7 × Fin 4 => Filter.eventually_all.2 fun y : Fin T × Fin 7 × Fin 4 =>
    key (glide^[x.1] (loc x.2.1 x.2.2)) (glide^[y.1] (loc y.2.1 y.2.2))
  --> this : ∀ᶠ (x : ℕ) in Filter.atTop, ∀ (i i_1 : Fin T × Fin 7 × Fin 4) (φ : Frame x), bond ax φ (glide^[↑i.1] (loc ↑i.2.1 ↑i.2.2)) = bond ax φ (glide^[↑i_1.1] (loc ↑i_1.2.1 ↑i_1.2.2)) → glide^[↑i.1] (loc ↑i.2.1 ↑i.2.2) = glide^[↑i_1.1] (loc ↑i_1.2.1 ↑i_1.2.2)
  filter_upwards [this] with L h _ φ v a v' b j c j' d β e β' f
  --> L : ℕ
  --> h : ∀ (i i_1 : Fin T × Fin 7 × Fin 4) (φ : Frame L), bond ax φ (glide^[↑i.1] (loc ↑i.2.1 ↑i.2.2)) = bond ax φ (glide^[↑i_1.1] (loc ↑i_1.2.1 ↑i_1.2.2)) → glide^[↑i.1] (loc ↑i.2.1 ↑i.2.2) = glide^[↑i_1.1] (loc ↑i_1.2.1 ↑i_1.2.2)
  --> φ : Frame L;  v : ℕ;  a : v < T;  v' : ℕ;  b : v' < T;  j : ℕ;  c : j < 7;  j' : ℕ;  d : j' < 7
  --> β : ℕ;  e : β < 4;  β' : ℕ;  f : β' < 4
  --> ⊢ bond ax φ (glide^[v] (loc j β)) = bond ax φ (glide^[v'] (loc j' β')) → glide^[v] (loc j β) = glide^[v'] (loc j' β')
  exact h (⟨v, a⟩, ⟨j, c⟩, ⟨β, e⟩) (⟨v', b⟩, ⟨j', d⟩, ⟨β', f⟩) φ

/-- However the spins are chosen, the bonds along two axes are broken at least this often. -/
theorem plane (F : Facts) {ax : Bool → Fin dimension} (hax : Function.Injective ax) : ∀ᶠ L : ℕ in Filter.atTop, ∀ [NeZero L],
    ∀ s : Sample L → Site L → Bool, L ^ dimension * (-1.470803 + 2 : ℝ) ≤ ∑ J, probability J * ∑ o, ∑ x, (unhappy J (s J) (x, ax o) : ℝ) := by
  obtain ⟨M, hM⟩ := path_bound F
  --> M : ℝ
  obtain ⟨C, hC⟩ := loss_sum F
  --> C : ℝ;  hC : ∀ T ≥ 2 * n0, ∑ v ∈ range T, ∑ j ∈ range 7, loss v j ≤ C + ↑T * ∑ j ∈ range 7, kappa j
  have gap : 0 < ∑ j ∈ range 7, rate j - ∑ j ∈ range 7, kappa j - 7 - (2 * 7 - 1) / 2 * (-1.470803 + 2) := by
    have := fBound F
    --> this : -1.470803 < (∑ j ∈ range 7, (rate j - kappa j) - ↑(3 * 7 - 1)) * 2 / ↑(2 * 7 - 1)
    rw [sum_sub_distrib] at this; norm_num at this ⊢; /-> this : -(1470803 / 1000000) < (∑ x ∈ range 7, rate x - ∑ x ∈ range 7, kappa x - 20) * 2 / 13  ⊢ 6879561 / 2000000 < ∑ j ∈ range 7, rate j - ∑ j ∈ range 7, kappa j - 7 -/ linarith
  obtain ⟨m, hm⟩ := exists_nat_gt ((M + C - start.tot 0 0) / (∑ j ∈ range 7, rate j - ∑ j ∈ range 7, kappa j - 7 - (2 * 7 - 1) / 2 * (-1.470803 + 2)))
  --> m : ℕ
  --> hm : (M + C - start.tot 0 0) / (∑ j ∈ range 7, rate j - ∑ j ∈ range 7, kappa j - 7 - (2 * 7 - 1) / 2 * (-1.470803 + 2)) < ↑m
  have big := (div_lt_iff₀ gap).1 (hm.trans_le (Nat.cast_le.2 (by omega : m ≤ 2 * (m + n0))))
  --> big : M + C - start.tot 0 0 < ↑(2 * (m + n0)) * (∑ j ∈ range 7, rate j - ∑ j ∈ range 7, kappa j - 7 - (2 * 7 - 1) / 2 * (-1.470803 + 2))
  have hC := hC (2 * (m + n0)) (by omega)
  --> hC : ∑ v ∈ range (2 * (m + n0)), ∑ j ∈ range 7, loss v j ≤ C + ↑(2 * (m + n0)) * ∑ j ∈ range 7, kappa j
  have pos : (0 : ℝ) < (2 * (m + n0) : ℕ) := Nat.cast_pos.2 (by unfold n0; /-> ⊢ 0 < 2 * (m + 4) -/ omega)
  generalize m + n0 = n at big hC pos
  --> n : ℕ;  big : M + C - start.tot 0 0 < ↑(2 * n) * …
  --> hC : ∑ v ∈ range (2 * n), ∑ j ∈ range 7, loss v j ≤ C + ↑(2 * n) * ∑ j ∈ range 7, kappa j
  --> pos : 0 < ↑(2 * n)
  filter_upwards [fits hax (2 * n)] with L hL _ s
  --> L : ℕ;  hL : Fits ax L (2 * n);  s : Sample L → Site L → Bool
  have card : (Fintype.card (Frame L) : ℝ) = L ^ dimension * 2 := by simp
  have lower := sum_le_sum (s := univ) fun (φ : Frame L) _ => (drift_bound F probability prob_nonneg prob_sum (fun J => input ax J φ)
    (fun _ _ _ => word_lt ax _ _ _) (2 * n) (fresh ax hL φ)).trans (add_le_add le_rfl hC)
  --> lower : ∑ i, start.tot 0 0 ≤ ∑ i, (∑ J, probability J * (run (input ax J i) (2 * n)).tot 0 0 + (C + ↑(2 * n) * ∑ j ∈ range 7, kappa j))
  have upper : ∀ J, ∑ φ : Frame L, (run (input ax J φ) (2 * n)).tot 0 0 ≤ L ^ dimension * 2 * (M + (2 * n : ℕ) * (7 - ∑ j ∈ range 7, rate j))
      + (∑ o, ∑ x, (unhappy J (s J) (x, ax o) : ℝ)) * ((2 * n : ℕ) * (2 * 7 - 1)) := fun J => by
    --> J : Sample L
    --> ⊢ ∑ φ, (run (input ax J φ) (2 * n)).tot 0 0 ≤ ↑L ^ dimension * 2 * (M + ↑(2 * n) * (7 - ∑ j ∈ range 7, rate j)) + (∑ o, ∑ x, ↑(unhappy J (s J) (x, ax o))) * (↑(2 * n) * (2 * 7 - 1))
    have g1 : ∀ j < 7, ∀ i < 7 + 1, (i = si j ∧ j + 1 < 7) ∨ (i = 0 ∧ j = 2) ∨ place' (j + 1) i = place' j i := by decide +kernel
    have g2 : ∀ i < 7 + 1, (glide (place' 0 i, true)).1 = place' 7 (7 - i) := by decide +kernel
    have a : ∀ φ : Frame L, (run (input ax J φ) (2 * n)).tot 0 0 ≤ M + ∑ v ∈ range (2 * n), (fun φ => ∑ j ∈ range 7,
        (paid j (word ax J φ j) (spins ax (s J) φ j) (spins ax (s J) φ (j + 1)) + (1 - rate j))) ((onward ax)^[v] φ)
        + terms ax J (s J) n φ + terms ax J (s J) n ((onward ax)^[1] φ) := fun φ => by
      --> φ : Frame L
      --> ⊢ … ≤ M + ∑ v ∈ range (2 * n), (fun φ => ∑ j ∈ range 7, (↑(paid j (word ax J φ j) (spins ax (s J) φ j) (spins ax (s J) φ (j + 1))) + (1 - rate j))) ((onward ax)^[v] φ) + terms ax J (s J) n φ + terms ax J (s J) n ((onward ax)^[1] φ)
      refine hM (input ax J φ) (fun v => spins ax (s J) ((onward ax)^[v] φ)) (fun _ _ => word_lt ax _ _ _) (fun _ _ _ => Bool.toNat_lt _) ?_ ?_ n
      --> ⊢ ∀ (v j : ℕ), j < 7 → ∀ i < 7 + 1, ¬(i = si j ∧ j + 1 < 7) → ¬(i = 0 ∧ j = 2) → spins ax (s J) ((onward ax)^[v] φ) (j + 1) i = spins ax (s J) ((onward ax)^[v] φ) j i
      · intro v j hj i hi a b; /-> v j : ℕ;  hj : j < 7;  i : ℕ;  hi : i < 7 + 1;  a : ¬(i = si j ∧ j + 1 < 7);  b : ¬(i = 0 ∧ j = 2) -/ simp only [spins, ((g1 j hj i hi).resolve_left a).resolve_left b]
      --> ⊢ ∀ (v i : ℕ), i < 7 + 1 → spins ax (s J) ((onward ax)^[v + 1] φ) 0 i = spins ax (s J) ((onward ax)^[v] φ) 7 (7 - i)
      · intro v i hi; simp only [spins, ← g2 i hi, Function.iterate_succ_apply']
        --> v i : ℕ;  hi : i < 7 + 1
        --> ⊢ (s J (site ax (onward ax ((onward ax)^[v] φ)) (place' 0 i))).toNat = (s J (site ax ((onward ax)^[v] φ) (glide (place' 0 i, true)).1)).toNat
        exact congrArg (fun b => (s J b.1).toNat) (bond_onward ax _ (place' 0 i, true))
    have b : ∑ φ : Frame L, ∑ j ∈ range 7, (paid j (word ax J φ j) (spins ax (s J) φ j) (spins ax (s J) φ (j + 1)) : ℝ) =
        (2 * 7 - 1) * ∑ o, ∑ x, (unhappy J (s J) (x, ax o) : ℝ) := by
      rw [sum_comm, sum_congr rfl fun j hj => sum_congr rfl fun φ _ => congrArg Nat.cast (paid_eq ax J (s J) φ (mem_range.1 hj))]
      --> ⊢ ∑ j ∈ range 7, ∑ φ, ↑(unhappy J (s J) (bond ax φ (parallel j)) + if j + 1 < 7 then unhappy J (s J) (bond ax φ (series j)) else 0) = …
      simp only [Nat.cast_add, Nat.cast_ite, sum_add_distrib, sum_ite_irrel, fun B => sum_bond ax B fun b => (unhappy J (s J) b : ℝ)]
      --> ⊢ (∑ x ∈ range 7, … + ∑ x ∈ range 7, if x + 1 < 7 then ∑ o, ∑ x, ↑(unhappy J (s J) (x, ax o)) else ∑ x, ↑0) = (2 * 7 - 1) * ∑ o, ∑ x, ↑(unhappy J (s J) (x, ax o))
      generalize ∑ o, ∑ x, (unhappy J (s J) (x, ax o) : ℝ) = U
      --> U : ℝ  ⊢ (∑ x ∈ range 7, U + ∑ x ∈ range 7, if x + 1 < 7 then U else ∑ x, ↑0) = (2 * 7 - 1) * U
      norm_num [sum_range_succ]; /-> ⊢ 7 * U + (U + U + U + U + U + U) = 13 * U -/ ring
    refine (sum_le_sum fun φ _ => a φ).trans (le_of_eq ?_)
    --> ⊢ ∑ i, (M + ∑ v ∈ range (2 * n), (fun φ => ∑ j ∈ range 7, (↑(paid j (word ax J φ j) (spins ax (s J) φ j) (spins ax (s J) φ (j + 1))) + (1 - rate j))) ((onward ax)^[v] i) + terms ax J (s J) n i + terms ax J (s J) n ((onward ax)^[1] i)) = …
    rw [sum_add_distrib, sum_add_distrib, sum_add_distrib, sum_onward, terms_cancel ax F, sum_comm, sum_congr rfl fun v _ => sum_onward ax v fun φ =>
      ∑ j ∈ range 7, (paid j (word ax J φ j) (spins ax (s J) φ j) (spins ax (s J) φ (j + 1)) + (1 - rate j))]
    --> ⊢ ∑ x, M + ∑ v ∈ range (2 * n), ∑ φ, … + 0 + 0 = …
    simp only [sum_add_distrib, b, sum_sub_distrib, sum_const, card_univ, card_range, nsmul_eq_mul, card]; push_cast; /-> ⊢ ↑L ^ dimension * 2 * M + (2 * ↑n * ((2 * 7 - 1) * ∑ o, ∑ x, ↑(unhappy J (s J) (x, ax o))) + (2 * ↑n * (↑L ^ dimension * 2 * (7 * 1)) - 2 * ↑n * (↑L ^ dimension * 2 * ∑ x ∈ range 7, rate x))) + 0 + 0 = ↑L ^ dimension * 2 * (M + 2 * ↑n * (7 - ∑ x ∈ range 7, rate x)) + … * (2 * ↑n * (2 * 7 - 1)) -/ ring
  have upper := sum_le_sum (s := univ) fun J _ => mul_le_mul_of_nonneg_left (upper J) (prob_nonneg J)
  --> upper : ∑ i, probability i * ∑ φ, (run (input ax i φ) (2 * n)).tot 0 0 ≤ ∑ i, probability i * (… + (∑ o, ∑ x, ↑(unhappy i (s i) (x, ax o))) * (↑(2 * n) * (2 * 7 - 1)))
  rw [sum_add_distrib, sum_comm] at lower
  --> lower : ∑ i, start.tot 0 0 ≤ ∑ y, ∑ x, probability y * (run (input ax y x) (2 * n)).tot 0 0 + ∑ x, …
  simp only [← mul_sum, sum_const, card_univ, nsmul_eq_mul, card] at lower
  --> lower : ↑L ^ dimension * 2 * start.tot 0 0 ≤ ∑ x, probability x * ∑ i, (run (input ax x i) (2 * n)).tot 0 0 + ↑L ^ dimension * 2 * …
  simp only [mul_add (probability _), sum_add_distrib, ← mul_assoc (probability _), ← sum_mul, prob_sum] at upper
  --> upper : … ≤ 1 * ↑L ^ dimension * 2 * … + (∑ i, probability i * ∑ o, ∑ x, ↑(unhappy i (s i) (x, ax o))) * (↑(2 * n) * (2 * 7 - 1))
  have big := mul_le_mul_of_nonneg_left big.le (by positivity : (0 : ℝ) ≤ L ^ dimension)
  --> big : ↑L ^ dimension * (M + C - start.tot 0 0) ≤ ↑L ^ dimension * (↑(2 * n) * …)
  refine le_of_mul_le_mul_left ?_ pos
  --> ⊢ ↑(2 * n) * (↑L ^ dimension * (-1.470803 + 2)) ≤ ↑(2 * n) * …
  linear_combination (lower + upper + 2 * big) / (2 * 7 - 1)

theorem claim (F : Facts) {bound : ℝ} (hb : bound ≤ dimension / 2 * -1.470803) : Claim bound := by
  have hax : ∀ k : Fin dimension, Function.Injective fun o : Bool => if o then k + 1 else k := by decide
  filter_upwards [Filter.eventually_all.2 fun k => plane F (hax k)] with L h _
  --> L : ℕ
  --> h : ∀ (i : Fin dimension) [inst : NeZero L] (s : Sample L → Site L → Bool), ↑L ^ dimension * (-1.470803 + 2) ≤ ∑ J, probability J * ∑ o, ∑ x, ↑(unhappy J (s J) (x, if o = true then i + 1 else i))
  --> ⊢ ↑L ^ dimension * bound ≤ ∑ J, probability J * ⨅ s, energy J s
  choose s hs using fun J : Sample L => exists_eq_ciInf_of_finite (f := energy J)
  --> s : Sample L → Site L → Bool;  hs : ∀ (J : Sample L), energy J (s J) = ⨅ i, energy J i
  have e : ∀ J, ∑ k : Fin dimension, ∑ o : Bool, ∑ x, (unhappy J (s J) (x, if o then k + 1 else k) : ℝ) = energy J (s J) * 2 + 2 * dimension * L ^ dimension := fun J => by
    --> J : Sample L
    --> ⊢ ∑ k, ∑ o, ∑ x, ↑(unhappy J (s J) (x, if o = true then k + 1 else k)) = energy J (s J) * 2 + 2 * ↑dimension * ↑L ^ dimension
    have a : ∀ x k, (unhappy J (s J) (x, k) : ℝ) = (if J (x, k) then 1 else -1) * spin (s J x) * spin (s J (x + Pi.single k 1)) + 1 := fun x k => by
      --> x : Site L;  k : Fin dimension
      --> ⊢ ↑(unhappy J (s J) (x, k)) = (if J (x, k) = true then 1 else -1) * spin (s J x) * spin (s J (x + Pi.single k 1)) + 1
      simp only [unhappy, unit]; /-> ⊢ ↑(2 * (((s J x).toNat + (s J (x + Pi.single k 1)).toNat + (J (x, k)).toNat) % 2)) = … -/ cases J (x, k) <;> cases s J x <;> cases s J (x + Pi.single k 1) <;> norm_num [spin]
    have b := Equiv.sum_comp (Equiv.addRight (1 : Fin dimension)) fun k => ∑ x, (unhappy J (s J) (x, k) : ℝ)
    --> b : ∑ i, ∑ x, ↑(unhappy J (s J) (x, (Equiv.addRight 1) i)) = ∑ i, ∑ x, ↑(unhappy J (s J) (x, i))
    simp only [Equiv.coe_addRight] at b
    --> b : ∑ i, ∑ x, ↑(unhappy J (s J) (x, i + 1)) = ∑ i, ∑ x, ↑(unhappy J (s J) (x, i))
    simp only [Fintype.sum_bool, if_true, Bool.false_eq_true, if_false, sum_add_distrib, b]
    --> ⊢ ∑ i, ∑ x, ↑(unhappy J (s J) (x, i)) + ∑ i, ∑ x, ↑(unhappy J (s J) (x, i)) = …
    rw [sum_comm]; simp only [a, sum_add_distrib]; rw [← energy]; simp; /-> ⊢ energy J (s J) + ↑L ^ dimension * 2 + (energy J (s J) + ↑L ^ dimension * 2) = energy J (s J) * 2 + 2 * 2 * ↑L ^ dimension -/ ring
  have := sum_le_sum (s := univ) fun k _ => h k s
  --> this : ∑ i, ↑L ^ dimension * (-1.470803 + 2) ≤ ∑ i, ∑ J, probability J * ∑ o, ∑ x, ↑(unhappy J (s J) (x, if o = true then i + 1 else i))
  rw [sum_comm] at this
  --> this : … ≤ ∑ y, ∑ x, probability y * ∑ o, ∑ x_1, ↑(unhappy y (s y) (x_1, if o = true then x + 1 else x))
  simp only [← mul_sum _ _ (probability _), e, mul_add (probability _), sum_add_distrib, ← mul_assoc (probability _), ← sum_mul _ (fun J => probability J * _), ← sum_mul _ probability] at this
  --> this : … ≤ (∑ i, probability i * energy i (s i)) * 2 + ∑ x, probability x * 2 * ↑dimension * ↑L ^ dimension
  simp only [← sum_mul, prob_sum, sum_const, card_univ, Fintype.card_fin, nsmul_eq_mul, hs] at this
  --> this : ↑dimension * ↑L ^ dimension * (-1.470803 + 2) ≤ (∑ x, probability x * ⨅ i, energy x i) * 2 + 1 * 2 * ↑dimension * ↑L ^ dimension
  have hb := mul_le_mul_of_nonneg_left hb (by positivity : (0 : ℝ) ≤ L ^ dimension)
  --> hb : ↑L ^ dimension * bound ≤ ↑L ^ dimension * (↑dimension / 2 * -1.470803)
  linear_combination hb + this / 2

end EA
end

theorem main : Facts → Claim (-1.470803) := fun F => EA.claim F (by norm_num [dimension])
```
